# The halo nucleus helium-6, with six nucleons: bounds proved in Lean

## Problem

I want a rigorous lower bound on the ground-state energy of the nucleus helium-6, as four neutrons and two protons with a central force of Volkov's form. Each pair has the potential [144.86 exp(−(r/0.82)²) − 83.34 exp(−(r/1.6)²)] (0.4 + 0.6 P), in MeV and fm, where the Majorana operator P swaps the two nucleons' positions. There is no Coulomb force, and ħ²/m is 41.47 MeV fm². Half of the neutrons and half of the protons have spin up, and the wavefunction is antisymmetric in nucleons of the same kind and spin. The exclusion principle and the exchange force leave two of the neutrons in a loose halo around an alpha particle. The known value, extrapolated from my own variational calculation with explicitly correlated Gaussians, is -32.17 MeV.

## Result

The exact value is between -33.59975 and -32.17264. The bounds differ by 4.2% of the size of the lower one. The known value quoted above is only approximate.

## The claim in Lean 4

```lean
import Mathlib

open MeasureTheory

abbrev Space := EuclideanSpace ℝ (Fin 3)

/-- The number of neutrons. -/
abbrev neutrons : ℕ := 4

/-- The number of protons. -/
abbrev protons : ℕ := 2

/-- The share of the force that swaps the nucleons' positions. -/
noncomputable def majorana : ℝ := 0.6

/-- The neutrons come first, and the spins alternate. Two nucleons are alike if they are of the same
kind and have the same spin. -/
def Alike (i j : ℕ) : Prop := (i < neutrons ↔ j < neutrons) ∧ i % 2 = j % 2

noncomputable def kinetic {N : ℕ} (mass : Fin N → ℝ) (ψ : (Fin N → Space) → ℝ)
    (x : Fin N → Space) : ℝ :=
  ∑ i, ∑ k, fderiv ℝ ψ x (Pi.single i (EuclideanSpace.single k 1)) ^ 2 / (2 * mass i)

/-- Every state has energy at least `E`, in MeV, with ħ²/m = 41.47 MeV fm². The pair potential `v`
multiplies `1 - majorana + majorana * P`, where `P` swaps the pair's positions. -/
def EnergyAtLeast (N : ℕ) (v : ℝ → ℝ) (E : ℝ) : Prop :=
  ∀ ψ : (Fin N → Space) → ℝ, ContDiff ℝ (⊤ : ℕ∞) ψ → HasCompactSupport ψ →
    (∀ i j : Fin N, i ≠ j → Alike i j → ∀ x, ψ (x ∘ Equiv.swap i j) = -ψ x) →
    E * ∫ x, ψ x ^ 2 ≤ ∫ x, (kinetic (fun _ => 1 / 41.47) ψ x +
      ∑ i, ∑ j ∈ Finset.Iio i,
        v ‖x i - x j‖ * ψ x * ((1 - majorana) * ψ x + majorana * ψ (x ∘ Equiv.swap i j)))

noncomputable def force (r : ℝ) : ℝ :=
  144.86 * Real.exp (-(r / 0.82) ^ 2) - 83.34 * Real.exp (-(r / 1.6) ^ 2)

def Claim (bound : ℝ) : Prop :=
  EnergyAtLeast (neutrons + protons) force bound
```

## Numerical facts

These assertions were checked in ball arithmetic. The proof assumes them, as the proposition `Facts` about exact real numbers, with their definitions in the namespace `Numerics`. A body of `...` stands for an array in the certificate.

```python
# Every quantity in the identities below is a dyadic number that the checker computes without rounding.
# A comment "#= name" gives the name by which Solution.lean uses the next assertion.
bits = 128
n = 6
ell = 2.25
share = real(3/5)
nneu = 4
nall = 6
kq = 0.6825791336596012115478515625
eps = 0.000005461057298816740512847900390625
ezero = -2.239977300167083740234375
eone = 0.0
BIG = 4294967296

# The permutations of n particles.
def nperm() -> Nat: ...
def permd(s: Nat, i: Nat) -> Nat: ...
def pinv(s: Nat) -> Nat: ...
def bycode(c: Nat) -> Nat: ...
def psw() -> Nat: ...
def prm(s: Nat, i: Nat) -> Nat: return permd(s, i) if i < n else i
def swapn(a: Nat, b: Nat, i: Nat) -> Nat: return b if i == a else a if i == b else i
@table(nperm(), nperm())
def pmul(s: Nat, t: Nat) -> Nat: return bycode(sum(prm(s, prm(t, i)) * n ** i for i in range(n)))
#= inv
assert all(prm(s, i) < n and prm(pinv(s), i) < n and prm(pinv(s), prm(s, i)) == i and prm(s, prm(pinv(s), i)) == i for s in range(nperm()) for i in range(n))
#= mul
assert all(pmul(s, t) < nperm() and pmul(pinv(s), pmul(s, t)) == t and all(prm(pmul(s, t), i) == prm(s, prm(t, i)) for i in range(n)) for s in range(nperm()) for t in range(nperm()))
#= sw
assert psw() < nperm() and all(prm(psw(), i) == swapn(0, 1, i) for i in range(n))

# Functions on the group (matrix elements of its subgroups' irreps), and their correlations.
def nmu() -> Nat: ...
def dmax() -> Nat: ...
def dmu(m: Nat) -> Nat: ...
def rfun(m: Nat, i: Nat, g: Nat) -> Real: ...
@table(nmu(), dmax(), dmax(), nperm())
def corr(m: Nat, i: Nat, j: Nat, k: Nat) -> Real:
    return sum(rfun(m, i, g) * rfun(m, j, pmul(g, k)) for g in range(nperm())) if i < dmu(m) and j < dmu(m) else 0

# Exponents of u_ij are counted in halves. The point 6 is the origin, and 7 marks an absent vector.
def hit(a: Nat, b: Nat, i: Nat, j: Nat) -> Nat: return 0 if a == b else (1 if a == i and b == j else 0) + (1 if b == i and a == j else 0)
def sgn4(t: Nat) -> Real: return 1 if t == 0 or t == 3 else -1
def nterm(a: Nat) -> Nat: return 4 if a < 7 else 1
def dotc(a: Nat, t: Nat) -> Real: return -sgn4(t) / 2 if a < 7 else 1
# The 30 terms of one integration by parts.
def ibc(g: Nat, i: Nat, k: Nat, j: Nat, s: Nat, x: Real) -> Real:
    return ((x * sgn4(s % 4) if s % 4 < 2 else 0) if g == 1 else x * dotc(i, s % 4) if i < 7 else 0) if s < 28 else 0 if g == 1 or not i < 7 else (3 if i == k and k < n else 0) if s == 28 else 1 if j == k and k < n else 0
def ibup(k: Nat, s: Nat, a: Nat, b: Nat) -> Nat: return 2 * hit(k, s // 4, a, b) if s < 28 else 0
def ibdn(g: Nat, i: Nat, k: Nat, s: Nat, a: Nat, b: Nat) -> Nat: return 2 * hit(i if s % 4 < 2 else 6, k if s % 4 % 2 == 0 else s // 4, a, b) if s < 28 and not g == 1 else 0
def ibv(g: Nat, i: Nat, k: Nat, j: Nat, s: Nat) -> Nat: return (k if s % 4 == 0 else s // 4) if g == 1 else i if s == 29 else j
# The vectors of the 16 atoms in the centrifugal inequality.
def lvec(t: Nat, s: Nat, e: Nat) -> Nat: return 7 if t == 15 else e if s == 0 else (e if s == 3 else 7) if t == 14 else (t // 7 if e == 0 else t % 7) if s == 1 else 7
# Hashes only guide the sorting. Everything that they suggest is asserted.
def hashe(i: Nat, j: Nat) -> Nat: ...
def hashv(s: Nat, e: Nat) -> Nat: ...

# Polynomials in u below the force in even (s = 1) and odd (s = -1) states.
def pota(k: Nat) -> Real: ...
def potb(k: Nat) -> Real: ...
def cells() -> Nat: ...
@table(13, 13)
def binom(k: Nat, j: Nat) -> Real: return choose(k, j)
def gauss(w: Real, i: Nat) -> Real: return 0 if i == 0 else exp(-(ell ** 2 * (cells() / i - 1) / w ** 2))
def below(f: Real, i: Nat) -> Real:
    return min(f * 144.86 * gauss(0.82, i), f * 144.86 * gauss(0.82, i + 1)) + min(-f * 83.34 * gauss(1.6, i), -f * 83.34 * gauss(1.6, i + 1))
def taylorc(s: Real, a: Real, j: Nat) -> Real: return sum((pota(k) + s * potb(k)) * a ** (k - j) * binom(k, j) if j <= k else 0 for k in range(13))
def above(s: Real, i: Nat) -> Real: return taylorc(s, i / cells(), 0) + sum(abs(taylorc(s, i / cells(), j + 1)) * (1 / cells()) ** (j + 1) for j in range(12))
#= pot
assert 0 < cells() and all(above(1, i) + ezero + eone <= below(1, i) and above(-1, i) + ezero - eone <= below(1 - 2 * share, i) for i in range(cells()))

# ======== The irrep [4, 2] of the permutations of positions ========
def sizes_0(k: Nat) -> Nat: ...
dim_0 = sizes_0(0)
nfam_0 = sizes_0(1)
nblk_0 = sizes_0(2)
npair_0 = sizes_0(3)
nl_0 = sizes_0(4)
ndelta_0 = sizes_0(5)
ncopy_0 = sizes_0(6)
def rep_0(g: Nat, x: Nat, y: Nat) -> Real: ...
def gram_0(x: Nat, y: Nat) -> Real: ...
def copyv_0(c: Nat, t: Nat, x: Nat) -> Real: ...
def copyw_0(c: Nat) -> Real: ...
#= copies
assert all(0 <= copyw_0(c) and all(copyv_0(c, t, x) == sum(rep_0(s, y, x) * copyv_0(c, pmul(s, t), y) for y in range(dim_0)) for s in range(nperm()) for t in range(nperm()) for x in range(dim_0)) for c in range(ncopy_0))
@table(ncopy_0, nperm(), dim_0)
def copyg_0(c: Nat, t: Nat, x: Nat) -> Real: return sum(gram_0(x, y) * copyv_0(c, t, y) for y in range(dim_0))
def proj_0(s: Nat, t: Nat) -> Real: return sum(copyw_0(c) * sum(copyv_0(c, s, x) * copyg_0(c, t, x) for x in range(dim_0)) for c in range(ncopy_0))

# The Gram matrices of the squares. Block 0 is for the centrifugal inequality.
def digit_0(k: Nat, p: Nat) -> Nat: ...
def bsize_0(b: Nat) -> Nat: ...
def bstart_0(b: Nat) -> Nat: ...
@table(sizes_0(7))
def num_0(p: Nat) -> Real: return sum((real(digit_0(k, p)) - 128) * real(256) ** k for k in range(sizes_0(8))) * (sizes_0(9) if p < bstart_0(nblk_0) else 1)
def X_0(b: Nat, i: Nat, j: Nat) -> Real: return num_0(bstart_0(b) + max(i, j) * (max(i, j) + 1) // 2 + min(i, j))
#= psd
assert 0 < nblk_0 and all(psd(bsize_0(b), lambda i, j: X_0(b, i, j)) for b in range(nblk_0))

# Atoms, their orbits, the orbits' columns in the blocks, and the families of orbits.
def ate_0(a: Nat, i: Nat, j: Nat) -> Nat: ...
def atv_0(a: Nat, s: Nat, e: Nat) -> Nat: ...
def atg_0(a: Nat) -> Nat: ...
def oat_0(o: Nat) -> Nat: ...
def osize_0(o: Nat) -> Nat: ...
def oimg_0(o: Nat, k: Nat) -> Nat: ...
def ocols_0(o: Nat) -> Nat: ...
def cblk_0(o: Nat, s: Nat) -> Nat: ...
def cix_0(o: Nat, s: Nat) -> Nat: ...
def cal_0(o: Nat, s: Nat) -> Nat: ...
def cfun_0(o: Nat, s: Nat) -> Nat: ...
def bmu_0(b: Nat) -> Nat: ...
def forb_0(f: Nat) -> Nat: ...
def fsize_0(f: Nat) -> Nat: ...
def kap_0(f: Nat, t: Nat) -> Real: ...
norb_0 = sizes_0(10)
#= fams
assert all(forb_0(f) + fsize_0(f) <= norb_0 and 0 <= kap_0(f, 0) + kap_0(f, 1) and 0 <= kap_0(f, 0) - kap_0(f, 1) and 0 <= kap_0(f, 0) + kap_0(f, 1) + 3 * kap_0(f, 2) for f in range(nfam_0))
#= images
assert all(osize_0(o) <= oimg_0(o, k) or (all(ate_0(oat_0(o) + oimg_0(o, k), prm(k, i), prm(k, j)) == ate_0(oat_0(o), i, j) for i in range(7) for j in range(7)) and all(atv_0(oat_0(o) + oimg_0(o, k), s, e) == prm(k, atv_0(oat_0(o), s, e)) for s in range(4) for e in range(2)) and atg_0(oat_0(o) + oimg_0(o, k)) == atg_0(oat_0(o))) for o in range(norb_0) for k in range(nperm()))
#= cols
assert all(cblk_0(o, s) < nblk_0 and cix_0(o, s) < bsize_0(cblk_0(o, s)) and cal_0(o, s) < dim_0 and cfun_0(o, s) < dmu(bmu_0(cblk_0(o, s))) and all(oimg_0(o, k) < osize_0(o) or corr(bmu_0(cblk_0(o, s)), i, cfun_0(o, s), k) == 0 for i in range(dmu(bmu_0(cblk_0(o, s)))) for k in range(nperm())) for o in range(norb_0) for s in range(ocols_0(o)))
def ustart_0(o: Nat, s: Nat) -> Nat: ...
def uorb_0(p: Nat) -> Nat: ...
def ucol_0(p: Nat) -> Nat: ...
def ncoset_0(o: Nat) -> Nat: ...
def cosets_0(o: Nat, q: Nat) -> Nat: ...
def cosetpos_0(o: Nat, k: Nat) -> Nat: ...
#= coset
assert all(sum(1 if oimg_0(o, k) == j else 0 for k in range(nperm())) == ncoset_0(o) and all(cosets_0(o, j * ncoset_0(o) + q) < nperm() and oimg_0(o, cosets_0(o, j * ncoset_0(o) + q)) == j and cosetpos_0(o, cosets_0(o, j * ncoset_0(o) + q)) == q for q in range(ncoset_0(o))) for o in range(norb_0) for j in range(osize_0(o)))
def uterm_0(o: Nat, s: Nat, i: Nat, k: Nat, y: Nat) -> Real: return corr(bmu_0(cblk_0(o, s)), i, cfun_0(o, s), k) * rep_0(k, y, cal_0(o, s))
def usum_0(o: Nat, s: Nat, i: Nat, j: Nat, y: Nat) -> Real: return sum(uterm_0(o, s, i, cosets_0(o, j * ncoset_0(o) + q), y) for q in range(ncoset_0(o)))
@table(sizes_0(11), dim_0)
def utab_0(p: Nat, y: Nat) -> Real:
    q = p - ustart_0(uorb_0(p), ucol_0(p))
    return usum_0(uorb_0(p), ucol_0(p), q // osize_0(uorb_0(p)), q % osize_0(uorb_0(p)), y)
def U_0(o: Nat, s: Nat, i: Nat, j: Nat, y: Nat) -> Real: return utab_0(ustart_0(o, s) + i * osize_0(o) + j, y)
#= stored
assert all(U_0(o, s, i, j, y) == usum_0(o, s, i, j, y) for o in range(norb_0) for s in range(ocols_0(o)) for i in range(dmu(bmu_0(cblk_0(o, s)))) for j in range(osize_0(o)) for y in range(dim_0))
# A pair is the first atom of an orbit, and any atom of an orbit that isn't later in the same family.
def pf_0(r: Nat) -> Nat: ...
def pu_0(r: Nat) -> Nat: ...
def pv_0(r: Nat) -> Nat: ...
def pj_0(r: Nat) -> Nat: ...
def pstart_0(o: Nat) -> Nat: ...
#= pairs
assert sum(osize_0(forb_0(f) + v) for f in range(nfam_0) for u in range(fsize_0(f)) for v in range(u + 1)) == npair_0 and all(pf_0(r) < nfam_0 and pu_0(r) < fsize_0(pf_0(r)) and pv_0(r) < pu_0(r) + 1 and pj_0(r) < osize_0(forb_0(pf_0(r)) + pv_0(r)) and pstart_0(forb_0(pf_0(r)) + pu_0(r)) + oat_0(forb_0(pf_0(r)) + pv_0(r)) + pj_0(r) == r for r in range(npair_0))
def tile_0(o: Nat, p: Nat, j: Nat, x: Nat, y: Nat) -> Real:
    return sum(sum(X_0(cblk_0(o, s), cix_0(o, s), cix_0(p, t)) * U_0(p, t, cfun_0(o, s), j, y) if cblk_0(o, s) == cblk_0(p, t) else 0 for t in range(ocols_0(p))) if cal_0(o, s) == x else 0 for s in range(ocols_0(o)))
@table(npair_0, dim_0, dim_0)
def P_0(r: Nat, x: Nat, y: Nat) -> Real: return (1 if pv_0(r) == pu_0(r) else real(2)) * tile_0(forb_0(pf_0(r)) + pu_0(r), forb_0(pf_0(r)) + pv_0(r), pj_0(r), x, y)

# Functions that are odd in the particles 0 and 1, for the centrifugal inequality.
def lU_0(p: Nat, a: Nat, x: Nat) -> Real: ...
def lsw_0(a: Nat) -> Nat: ...
def lat_0(a: Nat, t: Nat) -> Nat: return sizes_0(12) + 16 * a + t
#= latoms
assert all(all(ate_0(lat_0(a, t), i, j) == ate_0(lat_0(a, 15), i, j) + (2 * hit(t // 7, t % 7, i, j) if t < 14 else 0) for i in range(7) for j in range(7)) and all(atv_0(lat_0(a, t), s, e) == lvec(t, s, e) for s in range(4) for e in range(2)) and atg_0(lat_0(a, t)) == (1 if t == 14 else 0) for a in range(nl_0) for t in range(16))
#= lodd
assert all(lsw_0(a) < nl_0 and lsw_0(lsw_0(a)) == a and all(ate_0(lat_0(lsw_0(a), 15), prm(psw(), i), prm(psw(), j)) == ate_0(lat_0(a, 15), i, j) for i in range(7) for j in range(7)) and all(sum(rep_0(psw(), y, x) * lU_0(p, a, x) for x in range(dim_0)) == -lU_0(p, lsw_0(a), y) for p in range(bsize_0(0)) for y in range(dim_0)) for a in range(nl_0))
@table(bsize_0(0), nl_0, dim_0)
def lT_0(p: Nat, b: Nat, y: Nat) -> Real: return sum(X_0(0, p, q) * lU_0(q, b, y) for q in range(bsize_0(0)))
@table(nl_0, nl_0, dim_0, dim_0)
def lP_0(a: Nat, b: Nat, x: Nat, y: Nat) -> Real: return sum(lU_0(p, a, x) * lT_0(p, b, y) for p in range(bsize_0(0)))
@table(nl_0, 16)
def lc_0(a: Nat, t: Nat) -> Real: return sgn4(t // 7) * (-(real(ate_0(lat_0(a, 15), t // 7, t % 7)) + ate_0(lat_0(a, 15), t % 7, t // 7)) / 2) if t < 14 else 1 if t == 14 else 0
def lk_0(a: Nat, b: Nat, s: Nat, t: Nat, w: Nat) -> Real: return lc_0(a, s) * lc_0(b, t) * sgn4(w) if w < 2 else -8 if s == 15 and t == 15 else 0

# All pairs of atoms. Each gives three products of dot products.
nq_0 = npair_0 + nl_0 * nl_0 * 16 * 16
@table(nq_0)
def qa_0(r: Nat) -> Nat: return oat_0(forb_0(pf_0(r)) + pu_0(r)) if r < npair_0 else lat_0((r - npair_0) // 16 // 16 // nl_0, (r - npair_0) // 16 % 16)
@table(nq_0)
def qb_0(r: Nat) -> Nat: return oat_0(forb_0(pf_0(r)) + pv_0(r)) + pj_0(r) if r < npair_0 else lat_0((r - npair_0) // 16 // 16 % nl_0, (r - npair_0) % 16)
@table(nq_0, 3)
def qk_0(r: Nat, w: Nat) -> Real: return kap_0(pf_0(r), w) if r < npair_0 else lk_0((r - npair_0) // 16 // 16 // nl_0, (r - npair_0) // 16 // 16 % nl_0, (r - npair_0) // 16 % 16, (r - npair_0) % 16, w)
def qm_0(r: Nat, x: Nat, y: Nat) -> Real: return P_0(r, x, y) if r < npair_0 else lP_0((r - npair_0) // 16 // 16 // nl_0, (r - npair_0) // 16 // 16 % nl_0, x, y)
def qv_0(a: Nat, b: Nat, w: Nat, s: Nat, e: Nat) -> Nat:
    p = atv_0(b, 1, e) if w == 0 else atv_0(b, 0, e) if w == 1 else atv_0(a, 0, e)
    q = atv_0(a, 1, e) if w == 0 else atv_0(a, 0, e) if w == 1 else atv_0(b, 0, e)
    return ((atv_0(a, 0, e) if w == 0 else 7 if atg_0(a) == 1 else p) if s == 0 else (atv_0(b, 0, e) if w == 0 else 7 if atg_0(a) == 1 else atv_0(a, 1, e)) if s == 1
        else (7 if atg_0(b) == 1 or (w == 0 and atg_0(a) == 1) else q if s == 2 else atv_0(b, 1, e)) if s < 4 else (p if atg_0(a) == 1 else atv_0(a, 2, e)) if s == 4
        else atv_0(a, 3, e) if s == 5 else (q if atg_0(b) == 1 else atv_0(b, 2, e)) if s == 6 else atv_0(b, 3, e))

# More products: 14 for the pair Hamiltonian, and then bounded ones with tiny coefficients, which absorb the rounding.
def xed_0(i: Nat, j: Nat, r: Nat) -> Nat: ...
def xvd_0(s: Nat, e: Nat, r: Nat) -> Nat: ...
def xg_0(r: Nat) -> Nat: ...
def delta_0(r: Nat, x: Nat, y: Nat) -> Real:
    return (-1 if x < y and xvd_0(4, 0, 14 + r) == 7 and xvd_0(6, 0, 14 + r) < 7 else 1) * num_0(bstart_0(nblk_0) + r * dim_0 * (dim_0 + 1) // 2 + max(x, y) * (max(x, y) + 1) // 2 + min(x, y))
def xm_0(r: Nat, x: Nat, y: Nat) -> Real:
    return -(pota(r) * gram_0(x, y) + potb(r) * sum(gram_0(x, z) * rep_0(psw(), y, z) for z in range(dim_0))) if r < 13 else -(kq * gram_0(x, y)) if r == 13 else delta_0(r - 14, x, y)
#= objective
assert all(all(xed_0(i, j, r) == (2 * r * hit(0, 1, i, j) if r < 13 else 0) for i in range(7) for j in range(7)) and all(xvd_0(s, e, r) == (e if r == 13 and (s == 5 or s == 7) else 7) for s in range(8) for e in range(2)) and xg_0(r) == (1 if r == 13 else 0) for r in range(14))
def xhit_0(r: Nat, s: Nat, i: Nat, j: Nat) -> Nat: return hit(xvd_0(s, 0, r), xvd_0(s, 1, r), i, j)
#= bounded
assert all(all(xvd_0(s, 1, 14 + r) < 7 or not xvd_0(s, 0, 14 + r) < 7 for s in range(8)) and all(xhit_0(14 + r, 0, i, j) + xhit_0(14 + r, 1, i, j) + xhit_0(14 + r, 2, i, j) + xhit_0(14 + r, 3, i, j) + xhit_0(14 + r, 4, i, j) + xhit_0(14 + r, 6, i, j) <= xed_0(i, j, 14 + r) for i in range(7) for j in range(7)) for r in range(ndelta_0))
@table(dim_0)
def error_0(x: Nat) -> Real: return sum(abs(delta_0(r, x, y)) + abs(delta_0(r, y, x)) for r in range(ndelta_0) for y in range(dim_0)) / 2
#= small
assert psd(dim_0, lambda x, y: eps * gram_0(x, y) - (error_0(x) if x == y else 0))

# Stage a expands the products in symbols, and collects those that differ by a permutation.
arows_0 = nq_0 * 3 + (14 + ndelta_0)
def rawe_0(r: Nat, i: Nat, j: Nat) -> Nat: return ate_0(qa_0(r // 3), i, j) + ate_0(qb_0(r // 3), i, j) if r < nq_0 * 3 else xed_0(i, j, r - nq_0 * 3)
@table(arows_0, 8, 2)
def rawv_0(r: Nat, s: Nat, e: Nat) -> Nat: return qv_0(qa_0(r // 3), qb_0(r // 3), r % 3, s, e) if r < nq_0 * 3 else xvd_0(s, e, r - nq_0 * 3)
@table(arows_0)
def ag_0(r: Nat) -> Nat: return (1 if r % 3 == 0 and atg_0(qa_0(r // 3)) == 1 and atg_0(qb_0(r // 3)) == 1 else 0) if r < nq_0 * 3 else xg_0(r - nq_0 * 3)
def rawk_0(r: Nat) -> Real: return qk_0(r // 3, r % 3) if r < nq_0 * 3 else 1
def amat_0(r: Nat, x: Nat, y: Nat) -> Real: return qm_0(r // 3, x, y) if r < nq_0 * 3 else xm_0(r - nq_0 * 3, x, y)
@table(arows_0)
def live_0(r: Nat) -> Nat: return 0 if rawk_0(r) == 0 or sum(abs(amat_0(r, x, y)) for x in range(dim_0) for y in range(dim_0)) == 0 else 1
#= rawok
assert all(live_0(r) == 0 or (all(rawv_0(r, s, 1) < 7 or not rawv_0(r, s, 0) < 7 for s in range(8)) and nterm(rawv_0(r, 0, 0)) == nterm(rawv_0(r, 1, 0)) and nterm(rawv_0(r, 2, 0)) == nterm(rawv_0(r, 3, 0))) for r in range(arows_0))
#= pairok
assert all(qk_0(r, w) == 0 or (w == 0 and atg_0(qa_0(r)) == 1 and atg_0(qb_0(r)) == 1) or ((not atg_0(qa_0(r)) == 1 or qv_0(qa_0(r), qb_0(r), w, 4, 0) < 7) and (not atg_0(qb_0(r)) == 1 or qv_0(qa_0(r), qb_0(r), w, 6, 0) < 7)) for r in range(nq_0) for w in range(3))
def nside_0(r: Nat, s: Nat) -> Nat: return 2 if ag_0(r) == 1 else nterm(rawv_0(r, s, 0))
def acnt_0(r: Nat) -> Nat: return 0 if live_0(r) == 0 else nside_0(r, 6) * nside_0(r, 4) * nterm(rawv_0(r, 2, 0)) * nterm(rawv_0(r, 0, 0))
def part_0(r: Nat, t: Nat, k: Nat) -> Nat:
    return t % nterm(rawv_0(r, 0, 0)) if k == 0 else t // nterm(rawv_0(r, 0, 0)) % nterm(rawv_0(r, 2, 0)) if k == 1 else t // nterm(rawv_0(r, 0, 0)) // nterm(rawv_0(r, 2, 0)) % nside_0(r, 4) if k == 2 else t // nterm(rawv_0(r, 0, 0)) // nterm(rawv_0(r, 2, 0)) // nside_0(r, 4)
def ac_0(r: Nat, t: Nat) -> Real: return rawk_0(r) * (dotc(rawv_0(r, 0, 0), part_0(r, t, 0)) * dotc(rawv_0(r, 2, 0), part_0(r, t, 1)) * sgn4(part_0(r, t, 2)) * sgn4(part_0(r, t, 3)))
def aup_0(r: Nat, t: Nat, i: Nat, j: Nat) -> Nat: return rawe_0(r, i, j) + 8
def adn_0(r: Nat, t: Nat, i: Nat, j: Nat) -> Nat:
    p = part_0(r, t, 0)
    q = part_0(r, t, 1)
    return 2 * hit(rawv_0(r, 0, p // 2), rawv_0(r, 1, p % 2), i, j) + 2 * hit(rawv_0(r, 2, q // 2), rawv_0(r, 3, q % 2), i, j)
def av_0(r: Nat, t: Nat, s: Nat, e: Nat) -> Nat: return rawv_0(r, 4 + 2 * s, part_0(r, t, 2 + s) // 2) if e == 0 else rawv_0(r, 5 + 2 * s, part_0(r, t, 2 + s) % 2)
@table(arows_0)
def acntt_0(r: Nat) -> Nat: return acnt_0(r)
@table(arows_0 + 1)
def aoff_0(r: Nat) -> Nat: return 0 if r == 0 else aoff_0(r - 1) + acntt_0(r - 1)
an_0 = aoff_0(arows_0)
def afind_0(p: Nat, a: Nat, w: Nat) -> Nat: return a if w == 0 else afind_0(p, a + w if a + w <= arows_0 and aoff_0(a + w) <= p else a, w // 2)
@table(an_0)
def arow_0(p: Nat) -> Nat: return afind_0(p, 0, BIG)
@table(an_0)
def aterm_0(p: Nat) -> Nat: return p - aoff_0(arow_0(p))
#= aitems
assert aoff_0(0) == 0 and all(aoff_0(r + 1) == aoff_0(r) + acnt_0(r) and all(arow_0(aoff_0(r) + t) == r and aterm_0(aoff_0(r) + t) == t for t in range(acnt_0(r))) for r in range(arows_0))
@table(an_0)
def asc_0(p: Nat) -> Real: return ac_0(arow_0(p), aterm_0(p))
@table(an_0)
def akey_0(p: Nat) -> Nat:
    r = arow_0(p)
    t = aterm_0(p)
    return 0 if asc_0(p) == 0 else sum(hashe(i, j) * (aup_0(r, t, i, j) - adn_0(r, t, i, j)) for i in range(7) for j in range(i)) + sum(hashv(s, e) * av_0(r, t, s, e) for s in range(2) for e in range(2))
alev_0 = sum(1 if 2 ** l < an_0 else 0 for l in range(40))
@table(alev_0 + 1, an_0)
def asort_0(l: Nat, p: Nat) -> Nat:
    def old(q: Nat) -> Nat: return q if l == 0 else asort_0(l - 1, q) % BIG
    w = 2 ** (l - 1)
    a = p - p % (2 * w)
    i = 0 if p == 0 else 0 if p == a else asort_0(l, p - 1) // BIG
    j = p + w - i
    return p if l == 0 else (i + 1) * BIG + old(a + i) if min(an_0, a + 2 * w) <= j or (i < w and akey_0(old(a + i)) <= akey_0(old(j))) else i * BIG + old(j)
@table(an_0)
def aord_0(p: Nat) -> Nat: return asort_0(alev_0, p) % BIG
@table(an_0 + 1)
def aseg_0(p: Nat) -> Nat: return 0 if p == 0 else aseg_0(p - 1) + (1 if p == 1 or akey_0(aord_0(p - 1)) != akey_0(aord_0(p - 2)) else 0)
am_0 = aseg_0(an_0)
def alast_0(z: Nat, a: Nat, w: Nat) -> Nat: return a if w == 0 else alast_0(z, a + w if a + w <= an_0 and aseg_0(a + w) <= z else a, w // 2)
@table(am_0 + 1)
def ast_0(z: Nat) -> Nat: return alast_0(z, 0, BIG)
def ait_0(z: Nat, q: Nat) -> Nat: return aord_0(ast_0(z) + q)
#= asorted
assert ast_0(0) == 0 and ast_0(am_0) == an_0 and all(ast_0(z) <= ast_0(z + 1) for z in range(am_0)) and all(aord_0(p) < an_0 for p in range(an_0)) and all(akey_0(aord_0(p)) < akey_0(aord_0(p + 1)) or (akey_0(aord_0(p)) == akey_0(aord_0(p + 1)) and aord_0(p) < aord_0(p + 1)) for p in range(an_0 - 1))
@table(am_0, 7, 7)
def ase_0(z: Nat, i: Nat, j: Nat) -> Nat: return aup_0(arow_0(ait_0(z, 0)), aterm_0(ait_0(z, 0)), i, j) - adn_0(arow_0(ait_0(z, 0)), aterm_0(ait_0(z, 0)), i, j)
@table(am_0, 2, 2)
def asv_0(z: Nat, s: Nat, e: Nat) -> Nat: return av_0(arow_0(ait_0(z, 0)), aterm_0(ait_0(z, 0)), s, e)
def asg_0(z: Nat) -> Nat: return ag_0(arow_0(ait_0(z, 0)))
def amiss_0(z: Nat, r: Nat, t: Nat) -> Nat:
    return sum(0 if ase_0(z, i, j) + adn_0(r, t, i, j) == aup_0(r, t, i, j) else 1 for i in range(7) for j in range(7)) + sum(0 if asv_0(z, s, e) == av_0(r, t, s, e) else 1 for s in range(2) for e in range(2)) + (0 if asg_0(z) == ag_0(r) else 1)
#= asame
assert all(asc_0(ait_0(z, q)) == 0 or amiss_0(z, arow_0(ait_0(z, q)), aterm_0(ait_0(z, q))) == 0 for z in range(am_0) for q in range(ast_0(z + 1) - ast_0(z)))
@table(am_0, dim_0, dim_0)
def ain_0(z: Nat, x: Nat, y: Nat) -> Real: return sum(asc_0(ait_0(z, q)) * amat_0(arow_0(ait_0(z, q)), x, y) for q in range(0 if akey_0(ait_0(z, 0)) == 0 else ast_0(z + 1) - ast_0(z)))
#= ajunk
assert all(akey_0(ait_0(z, 0)) != 0 or all(asc_0(ait_0(z, q)) == 0 for q in range(ast_0(z + 1) - ast_0(z))) for z in range(am_0))
def ahash_0(z: Nat, g: Nat) -> Nat:
    def rest(f: Nat) -> Nat: return sum(hashv((s + f) % 2, e) * prm(g, asv_0(z, s, e)) for s in range(2) for e in range(2)) * 2048 + 2 * g + f
    return sum(hashe(prm(g, i), prm(g, j)) * ase_0(z, i, j) for i in range(7) for j in range(i)) * 2048 + min(rest(0), rest(1))
def aleast_0(z: Nat, g: Nat) -> Nat: return ahash_0(z, 0) if g == 0 else min(ahash_0(z, g), aleast_0(z, g - 1))
@table(am_0)
def abest_0(z: Nat) -> Nat: return aleast_0(z, nperm() - 1)
def amove_0(z: Nat) -> Nat: return abest_0(z) % 2048
def akkey_0(z: Nat) -> Nat: return abest_0(z) // 2048
akn_0 = am_0
aklev_0 = sum(1 if 2 ** l < akn_0 else 0 for l in range(40))
@table(aklev_0 + 1, akn_0)
def aksort_0(l: Nat, p: Nat) -> Nat:
    def old(q: Nat) -> Nat: return q if l == 0 else aksort_0(l - 1, q) % BIG
    w = 2 ** (l - 1)
    a = p - p % (2 * w)
    i = 0 if p == 0 else 0 if p == a else aksort_0(l, p - 1) // BIG
    j = p + w - i
    return p if l == 0 else (i + 1) * BIG + old(a + i) if min(akn_0, a + 2 * w) <= j or (i < w and akkey_0(old(a + i)) <= akkey_0(old(j))) else i * BIG + old(j)
@table(akn_0)
def akord_0(p: Nat) -> Nat: return aksort_0(aklev_0, p) % BIG
@table(akn_0 + 1)
def akseg_0(p: Nat) -> Nat: return 0 if p == 0 else akseg_0(p - 1) + (1 if p == 1 or akkey_0(akord_0(p - 1)) != akkey_0(akord_0(p - 2)) else 0)
akm_0 = akseg_0(akn_0)
def aklast_0(z: Nat, a: Nat, w: Nat) -> Nat: return a if w == 0 else aklast_0(z, a + w if a + w <= akn_0 and akseg_0(a + w) <= z else a, w // 2)
@table(akm_0 + 1)
def akst_0(z: Nat) -> Nat: return aklast_0(z, 0, BIG)
def akit_0(z: Nat, q: Nat) -> Nat: return akord_0(akst_0(z) + q)
#= aksorted
assert akst_0(0) == 0 and akst_0(akm_0) == akn_0 and all(akst_0(z) <= akst_0(z + 1) for z in range(akm_0)) and all(akord_0(p) < akn_0 for p in range(akn_0)) and all(akkey_0(akord_0(p)) < akkey_0(akord_0(p + 1)) or (akkey_0(akord_0(p)) == akkey_0(akord_0(p + 1)) and akord_0(p) < akord_0(p + 1)) for p in range(akn_0 - 1))
@table(akm_0, 7, 7)
def ace_0(c: Nat, i: Nat, j: Nat) -> Nat: return ase_0(akit_0(c, 0), prm(pinv(amove_0(akit_0(c, 0)) // 2), i), prm(pinv(amove_0(akit_0(c, 0)) // 2), j))
@table(akm_0, 2, 2)
def acv_0(c: Nat, s: Nat, e: Nat) -> Nat: return prm(amove_0(akit_0(c, 0)) // 2, asv_0(akit_0(c, 0), (s + amove_0(akit_0(c, 0))) % 2, e))
@table(akm_0)
def acg_0(c: Nat) -> Nat: return asg_0(akit_0(c, 0))
def abad_0(c: Nat, z: Nat, g: Nat) -> Nat:
    return sum(0 if ace_0(c, prm(g // 2, i), prm(g // 2, j)) == ase_0(z, i, j) else 1 for i in range(7) for j in range(7)) + sum(0 if acv_0(c, (s + g) % 2, e) == prm(g // 2, asv_0(z, s, e)) else 1 for s in range(2) for e in range(2)) + (0 if acg_0(c) == asg_0(z) and g // 2 < nperm() else 1)
#= amoved
assert all(abad_0(c, akit_0(c, q), amove_0(akit_0(c, q))) == 0 for c in range(akm_0) for q in range(akst_0(c + 1) - akst_0(c)))
def arot_0(z: Nat, g: Nat, x: Nat, y: Nat) -> Real:
    return sum(0 if rep_0(g // 2, x, a) == 0 else rep_0(g // 2, x, a) * sum(rep_0(g // 2, y, b) * (ain_0(z, a, b) if g % 2 == 0 else ain_0(z, b, a)) for b in range(dim_0)) for a in range(dim_0))
@table(akm_0, dim_0, dim_0)
def aout_0(c: Nat, x: Nat, y: Nat) -> Real: return sum(arot_0(akit_0(c, q), amove_0(akit_0(c, q)), x, y) for q in range(akst_0(c + 1) - akst_0(c)))

# Stage b integrates by parts, and collects again.
brows_0 = akm_0 * 2
def bsign_0(c: Nat) -> Real: return -1 if acg_0(c) == 1 or nterm(acv_0(c, 0, 0)) == nterm(acv_0(c, 1, 0)) else 1
def bcnt_0(r: Nat) -> Nat: return 1 if r % 2 == 0 else 2 * 30
@table(brows_0, dim_0, dim_0)
def bmat_0(r: Nat, x: Nat, y: Nat) -> Real: return 2 * (aout_0(r // 2, x, y) - bsign_0(r // 2) * aout_0(r // 2, y, x)) if r % 2 == 0 else -(aout_0(r // 2, x, y) + bsign_0(r // 2) * aout_0(r // 2, y, x))
def slope_0(c: Nat, k: Nat, q: Nat) -> Real: return -((real(ace_0(c, k, q)) - 8) + (real(ace_0(c, q, k)) - 8)) / 2 if k < n and q < 7 else 0
def bc_0(r: Nat, t: Nat) -> Real:
    c = r // 2
    h = t // 30
    return 1 if r % 2 == 0 else (1 if h == 0 else bsign_0(c)) * ibc(acg_0(c), acv_0(c, h, 0), acv_0(c, h, 1), acv_0(c, 1 - h, 0), t % 30, slope_0(c, acv_0(c, h, 1), t % 30 // 4))
def bup_0(r: Nat, t: Nat, i: Nat, j: Nat) -> Nat: return ace_0(r // 2, i, j) + (0 if r % 2 == 0 else ibup(acv_0(r // 2, t // 30, 1), t % 30, i, j))
def bdn_0(r: Nat, t: Nat, i: Nat, j: Nat) -> Nat: return 0 if r % 2 == 0 else ibdn(acg_0(r // 2), acv_0(r // 2, t // 30, 0), acv_0(r // 2, t // 30, 1), t % 30, i, j)
def bv_0(r: Nat, t: Nat, s: Nat, e: Nat) -> Nat:
    c = r // 2
    h = t // 30
    return acv_0(c, s, e) if r % 2 == 0 else 7 if s == 0 else ibv(acg_0(c), acv_0(c, h, 0), acv_0(c, h, 1), acv_0(c, 1 - h, 0), t % 30) if e == 0 else acv_0(c, 1 - h, 1)
def bg_0(r: Nat) -> Nat: return acg_0(r // 2) if r % 2 == 0 else 0
@table(brows_0)
def bcntt_0(r: Nat) -> Nat: return bcnt_0(r)
@table(brows_0 + 1)
def boff_0(r: Nat) -> Nat: return 0 if r == 0 else boff_0(r - 1) + bcntt_0(r - 1)
bn_0 = boff_0(brows_0)
def bfind_0(p: Nat, a: Nat, w: Nat) -> Nat: return a if w == 0 else bfind_0(p, a + w if a + w <= brows_0 and boff_0(a + w) <= p else a, w // 2)
@table(bn_0)
def brow_0(p: Nat) -> Nat: return bfind_0(p, 0, BIG)
@table(bn_0)
def bterm_0(p: Nat) -> Nat: return p - boff_0(brow_0(p))
#= bitems
assert boff_0(0) == 0 and all(boff_0(r + 1) == boff_0(r) + bcnt_0(r) and all(brow_0(boff_0(r) + t) == r and bterm_0(boff_0(r) + t) == t for t in range(bcnt_0(r))) for r in range(brows_0))
@table(bn_0)
def bsc_0(p: Nat) -> Real: return bc_0(brow_0(p), bterm_0(p))
@table(bn_0)
def bkey_0(p: Nat) -> Nat:
    r = brow_0(p)
    t = bterm_0(p)
    return 0 if bsc_0(p) == 0 else sum(hashe(i, j) * (bup_0(r, t, i, j) - bdn_0(r, t, i, j)) for i in range(7) for j in range(i)) + sum(hashv(s, e) * bv_0(r, t, s, e) for s in range(2) for e in range(2))
blev_0 = sum(1 if 2 ** l < bn_0 else 0 for l in range(40))
@table(blev_0 + 1, bn_0)
def bsort_0(l: Nat, p: Nat) -> Nat:
    def old(q: Nat) -> Nat: return q if l == 0 else bsort_0(l - 1, q) % BIG
    w = 2 ** (l - 1)
    a = p - p % (2 * w)
    i = 0 if p == 0 else 0 if p == a else bsort_0(l, p - 1) // BIG
    j = p + w - i
    return p if l == 0 else (i + 1) * BIG + old(a + i) if min(bn_0, a + 2 * w) <= j or (i < w and bkey_0(old(a + i)) <= bkey_0(old(j))) else i * BIG + old(j)
@table(bn_0)
def bord_0(p: Nat) -> Nat: return bsort_0(blev_0, p) % BIG
@table(bn_0 + 1)
def bseg_0(p: Nat) -> Nat: return 0 if p == 0 else bseg_0(p - 1) + (1 if p == 1 or bkey_0(bord_0(p - 1)) != bkey_0(bord_0(p - 2)) else 0)
bm_0 = bseg_0(bn_0)
def blast_0(z: Nat, a: Nat, w: Nat) -> Nat: return a if w == 0 else blast_0(z, a + w if a + w <= bn_0 and bseg_0(a + w) <= z else a, w // 2)
@table(bm_0 + 1)
def bst_0(z: Nat) -> Nat: return blast_0(z, 0, BIG)
def bit_0(z: Nat, q: Nat) -> Nat: return bord_0(bst_0(z) + q)
#= bsorted
assert bst_0(0) == 0 and bst_0(bm_0) == bn_0 and all(bst_0(z) <= bst_0(z + 1) for z in range(bm_0)) and all(bord_0(p) < bn_0 for p in range(bn_0)) and all(bkey_0(bord_0(p)) < bkey_0(bord_0(p + 1)) or (bkey_0(bord_0(p)) == bkey_0(bord_0(p + 1)) and bord_0(p) < bord_0(p + 1)) for p in range(bn_0 - 1))
@table(bm_0, 7, 7)
def bse_0(z: Nat, i: Nat, j: Nat) -> Nat: return bup_0(brow_0(bit_0(z, 0)), bterm_0(bit_0(z, 0)), i, j) - bdn_0(brow_0(bit_0(z, 0)), bterm_0(bit_0(z, 0)), i, j)
@table(bm_0, 2, 2)
def bsv_0(z: Nat, s: Nat, e: Nat) -> Nat: return bv_0(brow_0(bit_0(z, 0)), bterm_0(bit_0(z, 0)), s, e)
def bsg_0(z: Nat) -> Nat: return bg_0(brow_0(bit_0(z, 0)))
def bmiss_0(z: Nat, r: Nat, t: Nat) -> Nat:
    return sum(0 if bse_0(z, i, j) + bdn_0(r, t, i, j) == bup_0(r, t, i, j) else 1 for i in range(7) for j in range(7)) + sum(0 if bsv_0(z, s, e) == bv_0(r, t, s, e) else 1 for s in range(2) for e in range(2)) + (0 if bsg_0(z) == bg_0(r) else 1)
#= bsame
assert all(bsc_0(bit_0(z, q)) == 0 or bmiss_0(z, brow_0(bit_0(z, q)), bterm_0(bit_0(z, q))) == 0 for z in range(bm_0) for q in range(bst_0(z + 1) - bst_0(z)))
@table(bm_0, dim_0, dim_0)
def bin_0(z: Nat, x: Nat, y: Nat) -> Real: return sum(bsc_0(bit_0(z, q)) * bmat_0(brow_0(bit_0(z, q)), x, y) for q in range(0 if bkey_0(bit_0(z, 0)) == 0 else bst_0(z + 1) - bst_0(z)))
#= bjunk
assert all(bkey_0(bit_0(z, 0)) != 0 or all(bsc_0(bit_0(z, q)) == 0 for q in range(bst_0(z + 1) - bst_0(z))) for z in range(bm_0))
def bhash_0(z: Nat, g: Nat) -> Nat:
    def rest(f: Nat) -> Nat: return sum(hashv((s + f) % 2, e) * prm(g, bsv_0(z, s, e)) for s in range(2) for e in range(2)) * 2048 + 2 * g + f
    return sum(hashe(prm(g, i), prm(g, j)) * bse_0(z, i, j) for i in range(7) for j in range(i)) * 2048 + min(rest(0), rest(1))
def bleast_0(z: Nat, g: Nat) -> Nat: return bhash_0(z, 0) if g == 0 else min(bhash_0(z, g), bleast_0(z, g - 1))
@table(bm_0)
def bbest_0(z: Nat) -> Nat: return bleast_0(z, nperm() - 1)
def bmove_0(z: Nat) -> Nat: return bbest_0(z) % 2048
def bkkey_0(z: Nat) -> Nat: return bbest_0(z) // 2048
bkn_0 = bm_0
bklev_0 = sum(1 if 2 ** l < bkn_0 else 0 for l in range(40))
@table(bklev_0 + 1, bkn_0)
def bksort_0(l: Nat, p: Nat) -> Nat:
    def old(q: Nat) -> Nat: return q if l == 0 else bksort_0(l - 1, q) % BIG
    w = 2 ** (l - 1)
    a = p - p % (2 * w)
    i = 0 if p == 0 else 0 if p == a else bksort_0(l, p - 1) // BIG
    j = p + w - i
    return p if l == 0 else (i + 1) * BIG + old(a + i) if min(bkn_0, a + 2 * w) <= j or (i < w and bkkey_0(old(a + i)) <= bkkey_0(old(j))) else i * BIG + old(j)
@table(bkn_0)
def bkord_0(p: Nat) -> Nat: return bksort_0(bklev_0, p) % BIG
@table(bkn_0 + 1)
def bkseg_0(p: Nat) -> Nat: return 0 if p == 0 else bkseg_0(p - 1) + (1 if p == 1 or bkkey_0(bkord_0(p - 1)) != bkkey_0(bkord_0(p - 2)) else 0)
bkm_0 = bkseg_0(bkn_0)
def bklast_0(z: Nat, a: Nat, w: Nat) -> Nat: return a if w == 0 else bklast_0(z, a + w if a + w <= bkn_0 and bkseg_0(a + w) <= z else a, w // 2)
@table(bkm_0 + 1)
def bkst_0(z: Nat) -> Nat: return bklast_0(z, 0, BIG)
def bkit_0(z: Nat, q: Nat) -> Nat: return bkord_0(bkst_0(z) + q)
#= bksorted
assert bkst_0(0) == 0 and bkst_0(bkm_0) == bkn_0 and all(bkst_0(z) <= bkst_0(z + 1) for z in range(bkm_0)) and all(bkord_0(p) < bkn_0 for p in range(bkn_0)) and all(bkkey_0(bkord_0(p)) < bkkey_0(bkord_0(p + 1)) or (bkkey_0(bkord_0(p)) == bkkey_0(bkord_0(p + 1)) and bkord_0(p) < bkord_0(p + 1)) for p in range(bkn_0 - 1))
@table(bkm_0, 7, 7)
def bce_0(c: Nat, i: Nat, j: Nat) -> Nat: return bse_0(bkit_0(c, 0), prm(pinv(bmove_0(bkit_0(c, 0)) // 2), i), prm(pinv(bmove_0(bkit_0(c, 0)) // 2), j))
@table(bkm_0, 2, 2)
def bcv_0(c: Nat, s: Nat, e: Nat) -> Nat: return prm(bmove_0(bkit_0(c, 0)) // 2, bsv_0(bkit_0(c, 0), (s + bmove_0(bkit_0(c, 0))) % 2, e))
@table(bkm_0)
def bcg_0(c: Nat) -> Nat: return bsg_0(bkit_0(c, 0))
def bbad_0(c: Nat, z: Nat, g: Nat) -> Nat:
    return sum(0 if bce_0(c, prm(g // 2, i), prm(g // 2, j)) == bse_0(z, i, j) else 1 for i in range(7) for j in range(7)) + sum(0 if bcv_0(c, (s + g) % 2, e) == prm(g // 2, bsv_0(z, s, e)) else 1 for s in range(2) for e in range(2)) + (0 if bcg_0(c) == bsg_0(z) and g // 2 < nperm() else 1)
#= bmoved
assert all(bbad_0(c, bkit_0(c, q), bmove_0(bkit_0(c, q))) == 0 for c in range(bkm_0) for q in range(bkst_0(c + 1) - bkst_0(c)))
def brot_0(z: Nat, g: Nat, x: Nat, y: Nat) -> Real:
    return sum(0 if rep_0(g // 2, x, a) == 0 else rep_0(g // 2, x, a) * sum(rep_0(g // 2, y, b) * (bin_0(z, a, b) if g % 2 == 0 else bin_0(z, b, a)) for b in range(dim_0)) for a in range(dim_0))
@table(bkm_0, dim_0, dim_0)
def bout_0(c: Nat, x: Nat, y: Nat) -> Real: return sum(brot_0(bkit_0(c, q), bmove_0(bkit_0(c, q)), x, y) for q in range(bkst_0(c + 1) - bkst_0(c)))

# What is left of each symbol vanishes when it is averaged over its own symmetries.
def chash_0(c: Nat, g: Nat) -> Nat:
    return sum(hashe(prm(g // 2, i), prm(g // 2, j)) * bce_0(c, i, j) for i in range(7) for j in range(i)) + sum(hashv((s + g) % 2, e) * prm(g // 2, bcv_0(c, s, e)) for s in range(2) for e in range(2))
@table(bkm_0, 2 * nperm())
def fixes_0(c: Nat, g: Nat) -> Nat: return 1 if chash_0(c, g) == bkkey_0(bkit_0(c, 0)) else 0
def nfix_0(c: Nat) -> Nat: return sum(fixes_0(c, g) for g in range(2 * nperm()))
def scan_0(c: Nat, q: Nat, g: Nat) -> Nat: return 0 if g == 0 else g if q < fixes_0(c, g) else scan_0(c, q - fixes_0(c, g), g - 1)
def fixer_0(c: Nat, q: Nat) -> Nat: return scan_0(c, q, 2 * nperm() - 1)
def cbad_0(c: Nat, g: Nat) -> Nat:
    return sum(0 if bce_0(c, prm(g // 2, i), prm(g // 2, j)) == bce_0(c, i, j) else 1 for i in range(7) for j in range(7)) + sum(0 if bcv_0(c, (s + g) % 2, e) == prm(g // 2, bcv_0(c, s, e)) else 1 for s in range(2) for e in range(2)) + (0 if bcg_0(c) == bcg_0(c) and g // 2 < nperm() else 1)
def crot_0(c: Nat, g: Nat, x: Nat, y: Nat) -> Real:
    return sum(0 if rep_0(g // 2, x, a) == 0 else rep_0(g // 2, x, a) * sum(rep_0(g // 2, y, b) * (bout_0(c, a, b) if g % 2 == 0 else bout_0(c, b, a)) for b in range(dim_0)) for a in range(dim_0))
def left_0(c: Nat) -> Real:
    m = nfix_0(c)
    @table(m)
    def moves(q: Nat) -> Nat: return fixer_0(c, q)
    return sum(abs(sum(crot_0(c, moves(q), x, y) for q in range(m))) for x in range(dim_0) for y in range(dim_0))
#= vanish
assert all(0 < nfix_0(c) and all(cbad_0(c, fixer_0(c, q)) == 0 for q in range(nfix_0(c))) and left_0(c) == 0 for c in range(bkm_0))

# Left out here: 3104 repetitive lines, which define sizes_1, rep_1, gram_1, copyv_1, copyw_1, copyg_1, proj_1, digit_1, bsize_1, bstart_1, num_1, X_1 and more.

# ======== The irreps' projectors add up to the antisymmetrizer ========
def nanti() -> Nat: ...
def anti(h: Nat) -> Nat: ...
def antisign(h: Nat) -> Real: ...
def antiparent(h: Nat) -> Nat: ...
def antia(h: Nat) -> Nat: ...
def antib(h: Nat) -> Nat: ...
def projscale() -> Real: ...
# Clusters of n nucleons, as permutations of all nucleons, and the rank of each nucleon's kind and spin.
def nsub() -> Nat: ...
def subp(s: Nat, i: Nat) -> Nat: ...
def kind(i: Nat) -> Nat: ...
def projsum(s: Nat, t: Nat) -> Real: return proj_0(s, t) + proj_1(s, t) + proj_2(s, t) + proj_3(s, t) + proj_4(s, t) + proj_5(s, t) + proj_6(s, t) + proj_7(s, t) + proj_8(s, t)
#= kinds
assert all(kind(i) != kind(j) or (((i < nneu and j < nneu) or (nneu <= i and nneu <= j)) and i % 2 == j % 2) for i in range(nall) for j in range(nall))
#= subs
assert all(subp(s, i) < nall and all(i == j or subp(s, i) != subp(s, j) for j in range(nall)) for s in range(nsub()) for i in range(nall))
#= antis
assert 0 < nanti() and 0 < projscale() and antisign(0) == 1 and all(prm(anti(0), i) == i for i in range(n)) and all(anti(h) < nperm() and antisign(h) * antisign(h) == 1 and (h == 0 or (antiparent(h) < h and antisign(h) == -antisign(antiparent(h)) and antia(h) < n and antib(h) < n and antia(h) != antib(h) and all(kind(subp(s, antia(h))) == kind(subp(s, antib(h))) for s in range(nsub())) and all(prm(anti(h), i) == prm(anti(antiparent(h)), swapn(antia(h), antib(h), i)) for i in range(n)))) for h in range(nanti()))
#= complete
assert all(projsum(s, t) == projscale() * sum(antisign(h) if pmul(s, anti(h)) == t else 0 for h in range(nanti())) for s in range(nperm()) for t in range(nperm()))
def covered(i: Nat, j: Nat) -> Nat: return sum(1 if subp(s, prm(pinv(t), 0)) == i and subp(s, prm(pinv(t), 1)) == j else 0 for s in range(nsub()) for t in range(nperm()))
#= cover
assert 0 < covered(0, 1) and all(covered(i, j) == (0 if i == j else covered(0, 1)) for i in range(nall) for j in range(nall))
# Twice the largest possible sum of the Majorana operators.
exchange = sum(2 * real(kind(i)) - sum(real(1) if i != j and kind(i) == kind(j) else 0 for j in range(nall)) for i in range(nall))
claimed = -33.59975
#= final
assert 0 <= kq and 0 <= eps and eone <= 0 and (kq * nall + 2 * eps * nall * (real(nall) - 1)) * ell ** 2 <= 41.47 / 2 and 2 * claimed <= show(nall * (real(nall) - 1) * (ezero - eps) + eone * exchange)

# ======== The upper bound: a trial function of permuted, correlated Gaussians ========
ceiling = -32.17264
def ngauss() -> Nat: ...
def gdim() -> Nat: ...
def gdata(k: Nat, i: Nat, j: Nat) -> Real: ...
def gco(k: Nat, a: Nat) -> Real: ...
def gvec(g: Nat, a: Nat) -> Real: ...
def gswap(i: Nat, j: Nat) -> Nat: ...
def gmat(k: Nat, i: Nat, j: Nat) -> Real: return gdata(k, max(i, j), min(i, j))
#= widths
assert all(psd(6, lambda i, j: gmat(k, i, j) - (0.000000000001 if i == j else 0)) for k in range(ngauss()))
#= swaps
assert all(gswap(i, j) < nperm() and all(prm(gswap(i, j), t) == swapn(i, j, t) for t in range(n)) for i in range(6) for j in range(6))
#= odd
assert all(i == j or i % 2 != j % 2 or (i < nneu and nneu <= j) or (j < nneu and nneu <= i) or all(gvec(pmul(gswap(i, j), g), a) == -gvec(g, a) for g in range(nperm()) for a in range(gdim())) for i in range(6) for j in range(6))
@table(ngauss(), nperm())
def gcoef(k: Nat, g: Nat) -> Real: return sum(gco(k, a) * gvec(g, a) for a in range(gdim()))
@table(nperm(), gdim(), gdim())
def gcorr(s: Nat, a: Nat, b: Nat) -> Real: return sum(gvec(g, a) * gvec(pmul(g, s), b) for g in range(nperm()))
@table(ngauss(), nperm(), gdim())
def ghalf(l: Nat, s: Nat, a: Nat) -> Real: return sum(gcorr(s, a, b) * gco(l, b) for b in range(gdim()))
@table(ngauss(), ngauss(), nperm())
def gweight(k: Nat, l: Nat, s: Nat) -> Real: return sum(gco(k, a) * ghalf(l, s, a) for a in range(gdim()))
@table(ngauss(), 6, 6)
def gsquare(k: Nat, i: Nat, j: Nat) -> Real: return sum(gmat(k, t, i) * gmat(k, t, j) for t in range(6))
def fall(x: Real) -> Real: return 1 / (x * sqrt(x))
gcore = ell ** 2 / 0.82 ** 2
gwell = ell ** 2 / 1.6 ** 2
gmass = 3 * 41.47 / ell ** 2
def gforce(x: Real) -> Real: return 144.86 * fall(1 + gcore * x) - 83.34 * fall(1 + gwell * x)
# Six steps of Gauss-Jordan elimination invert the sum of the two matrices.
def gterm(k: Nat, l: Nat, s: Nat) -> Real:
    @table(6, 6)
    def m0(i: Nat, j: Nat) -> Real: return gmat(k, i, j) + gmat(l, prm(pinv(s), i), prm(pinv(s), j))
    p0 = 1 / m0(0, 0)
    @table(6, 6)
    def m1(i: Nat, j: Nat) -> Real: return (p0 if j == 0 else -m0(0, j) * p0) if i == 0 else m0(i, 0) * p0 if j == 0 else m0(i, j) - m0(i, 0) * m0(0, j) * p0
    p1 = 1 / m1(1, 1)
    @table(6, 6)
    def m2(i: Nat, j: Nat) -> Real: return (p1 if j == 1 else -m1(1, j) * p1) if i == 1 else m1(i, 1) * p1 if j == 1 else m1(i, j) - m1(i, 1) * m1(1, j) * p1
    p2 = 1 / m2(2, 2)
    @table(6, 6)
    def m3(i: Nat, j: Nat) -> Real: return (p2 if j == 2 else -m2(2, j) * p2) if i == 2 else m2(i, 2) * p2 if j == 2 else m2(i, j) - m2(i, 2) * m2(2, j) * p2
    p3 = 1 / m3(3, 3)
    @table(6, 6)
    def m4(i: Nat, j: Nat) -> Real: return (p3 if j == 3 else -m3(3, j) * p3) if i == 3 else m3(i, 3) * p3 if j == 3 else m3(i, j) - m3(i, 3) * m3(3, j) * p3
    p4 = 1 / m4(4, 4)
    @table(6, 6)
    def m5(i: Nat, j: Nat) -> Real: return (p4 if j == 4 else -m4(4, j) * p4) if i == 4 else m4(i, 4) * p4 if j == 4 else m4(i, j) - m4(i, 4) * m4(4, j) * p4
    p5 = 1 / m5(5, 5)
    @table(6, 6)
    def m6(i: Nat, j: Nat) -> Real: return (p5 if j == 5 else -m5(5, j) * p5) if i == 5 else m5(i, 5) * p5 if j == 5 else m5(i, j) - m5(i, 5) * m5(5, j) * p5
    return fall(m0(0, 0) * m1(1, 1) * m2(2, 2) * m3(3, 3) * m4(4, 4) * m5(5, 5)) * (
        gweight(k, l, s) * (gmass * sum(gmat(k, i, i) - sum(gsquare(k, i, j) * m6(j, i) for j in range(6)) for i in range(6)) - ceiling)
        + sum(((1 - share) * gweight(k, l, s) + share * gweight(k, l, pmul(gswap(i, j), s))) * gforce(m6(i, i) - m6(i, j) - m6(j, i) + m6(j, j)) for i in range(6) for j in range(i)))
#= negative
assert show(sum(gterm(k, l, s) for k in range(ngauss()) for l in range(ngauss()) for s in range(nperm()))) < 0
```

The certificate's arrays, by value or by size: ngauss = 100; gdim = 9; gdata: 100 × 6 × 6; gco: 100 × 9; gvec: 720 × 9; gswap: 6 × 6; sizes_0 = [9, 21, 183, 187123, 52, 7992, 1, 3146611, 9, 720, 803, 1070730, 8008]; rep_0: 720 × 9 × 9; gram_0: 9 × 9; digit_0: 9 × 3146611; bsize_0: 183; bstart_0: 184; bmu_0: 183; ate_0: 8840 × 7 × 7; atv_0: 8840 × 4 × 2; atg_0: 8840; oat_0: 803; osize_0: 803; oimg_0: 803 × 720; ocols_0: 803; cblk_0: 803 × 90; cix_0: 803 × 90; cal_0: 803 × 90; cfun_0: 803 × 90; forb_0 = [0, 18, 48, 59, 76, 90, 111, 118, 129, 138, 149, 153, 218, 331, 380, 431, 522, 634, 698, 737, 785]; fsize_0 = [18, 30, 11, 17, 14, 21, 7, 11, 9, 11, 4, 65, 113, 49, 51, 91, 112, 64, 39, 48, 18]; kap_0: 21 × 3; ustart_0: 803 × 90; uorb_0: 1070730; ucol_0: 1070730; ncoset_0: 803; cosets_0: 803 × 720; cosetpos_0: 803 × 720; pf_0: 187123; pu_0: 187123; pv_0: 187123; pj_0: 187123; pstart_0: 803; lU_0: 120 × 52 × 9; lsw_0: 52; xed_0: 7 × 7 × 8006; xvd_0: 8 × 2 × 8006; xg_0: 8006; copyv_0: 1 × 720 × 9; copyw_0 = [81.0]; sizes_1 = [10, 12, 101, 11994, 20, 541, 1, 168913, 8, 720, 212, 106300, 1366]; rep_1: 720 × 10 × 10; gram_1: 10 × 10; digit_1: 8 × 168913; bsize_1: 101; bstart_1: 102; bmu_1: 101; ate_1: 1686 × 7 × 7; atv_1: 1686 × 4 × 2; atg_1: 1686; oat_1: 212; osize_1: 212; oimg_1: 212 × 720; ocols_1: 212; cblk_1: 212 × 80; cix_1: 212 × 80; cal_1: 212 × 80; cfun_1: 212 × 80; forb_1 = [0, 18, 48, 59, 76, 85, 98, 102, 110, 134, 170, 185]; fsize_1 = [18, 30, 11, 17, 9, 13, 4, 8, 24, 36, 15, 27]; kap_1: 12 × 3; ustart_1: 212 × 80; uorb_1: 106300; ucol_1: 106300; ncoset_1: 212; cosets_1: 212 × 120; cosetpos_1: 212 × 720; pf_1: 11994; pu_1: 11994; pv_1: 11994; pj_1: 11994; pstart_1: 212; lU_1: 50 × 20 × 10; lsw_1 = [0, 1, 2, 3, 4, 5, 6, 7, 8, 9, 10, 11, 12, 13, 15, 14, 16, 17, 19, 18]; xed_1: 7 × 7 × 555; ….

The calls to `show` printed:

```text
[-67.19948283673147670924664 +/- 4.57e-24]
[-2.934883833863947330974682 +/- 1.10e-11]
```

## Proof

Comments that start with `-->` or `/->` are Lean's own output: what is new in the first goal and its hypotheses before the next tactic, apart from very long entries. In them, … is a subterm that hasn't changed since that goal or hypothesis was last shown.

```lean
set_option maxHeartbeats 1000000
noncomputable section
open Finset Numerics
set_option genInjectivity false
set_option genSizeOf false
/-- The functions of numerics.py for one irrep. -/
structure Cert where
  dim : ℕ
  nfam : ℕ
  nblk : ℕ
  npair : ℕ
  nl : ℕ
  ndelta : ℕ
  ncopy : ℕ
  rep («g» : ℕ) («x» : ℕ) («y» : ℕ) : ℝ
  gram («x» : ℕ) («y» : ℕ) : ℝ
  copyv («c» : ℕ) («t» : ℕ) («x» : ℕ) : ℝ
  copyw («c» : ℕ) : ℝ
  copyg («c» : … (the rest restates the numerics in Lean)
/-- Their definitions and assertions. -/
structure Cert.OK (C : Cert) : Prop where
  copyg_eq («c» : ℕ) («t» : ℕ) («x» : ℕ) : C.copyg «c» «t» «x» = ((∑ «y» ∈ Finset.range C.dim, ((C.gram «x» «y») * (C.copyv «c» «t» «y»))))
  proj_eq («s» : ℕ) («t» : ℕ) : C.proj «s» «t» = ((∑ «c» ∈ Finset.range … (the rest restates the numerics in Lean)
/-- The assertions that all irreps share. -/
structure Shared : Prop where
  inv : (∀ «s» : ℕ, «s» < (Numerics.«nperm») → (∀ «i» : ℕ, «i» < Numerics.«n» → (((Numerics.«prm» «s» «i») < Numerics.«n») ∧ (((Numerics.«prm» (Numerics.«pinv» «s») «i») < Numerics.«n») ∧ (((Numerics.«prm» (Numerics.«pinv» … (the rest restates the numerics in Lean)

/-! ## The ring of smooth functions, with derivatives, permutations and an integral -/

abbrev NN : ℕ := neutrons + protons
abbrev Conf := Fin NN → Space
lemma n_two : 2 ≤ n := by unfold Numerics.n; /-> ⊢ 2 ≤ 6 -/ decide
lemma n_six : n ≤ 6 := by unfold Numerics.n; /-> ⊢ 6 ≤ 6 -/ decide
lemma n_NN : n ≤ NN := by unfold Numerics.n; /-> ⊢ 6 ≤ NN -/ decide
lemma ell_pos : 0 < ell := by unfold Numerics.ell; /-> ⊢ 0 < 2.25 -/ norm_num

instance : (volume : Measure Conf).IsAddHaarMeasure := Measure.pi.isAddHaarMeasure _

def SFs : Subalgebra ℝ (Conf → ℝ) where
  carrier := {f | ContDiff ℝ (⊤ : ℕ∞) f}
  mul_mem' := fun a b => ContDiff.mul (𝕜 := ℝ) (n := (⊤ : ℕ∞)) a b
  add_mem' := fun a b => ContDiff.add (𝕜 := ℝ) (n := (⊤ : ℕ∞)) a b
  algebraMap_mem' := fun r => (contDiff_const : ContDiff ℝ (⊤ : ℕ∞) fun _ : Conf => r)

def SF : Type := SFs
instance : CommRing SF := inferInstanceAs (CommRing SFs)
instance : Algebra ℝ SF := inferInstanceAs (Algebra ℝ SFs)
def cst : ℝ →+* SF := algebraMap ℝ SF
def smk (f : Conf → ℝ) (h : ContDiff ℝ (⊤ : ℕ∞) f) : SF := ⟨f, h⟩
def ev (x : Conf) : SF →+* ℝ where
  toFun f := f.1 x
  map_one' := rfl
  map_zero' := rfl
  map_mul' _ _ := rfl
  map_add' _ _ := rfl
@[simp] lemma ev_smk (x f h) : ev x (smk f h) = f x := rfl
@[simp] lemma ev_cst (x r) : ev x (cst r) = r := rfl
lemma sext {f g : SF} (h : ∀ x, ev x f = ev x g) : f = g := Subtype.ext (funext h)
lemma ev_smooth (f : SF) : ContDiff ℝ (⊤ : ℕ∞) fun x => ev x f := f.2
@[fun_prop] lemma ev_cont (f : SF) : Continuous fun x => ev x f := (ev_smooth f).continuous
lemma ev_diff (f : SF) : Differentiable ℝ fun x => ev x f := (ev_smooth f).differentiable (by simp)
lemma smul_cst (r : ℝ) (f : SF) : r • f = cst r * f := Algebra.smul_def r f

def dv (v : Conf) : SF →+ SF := AddMonoidHom.mk'
  (fun f => smk (fun x => fderiv ℝ (fun y => ev y f) x v)
    (((ev_smooth f).fderiv_right (by simp)).clm_apply contDiff_const))
  (fun f g => sext fun x => by simp [fderiv_fun_add (ev_diff f x) (ev_diff g x)])
lemma ev_dv (x v f) : ev x (dv v f) = fderiv ℝ (fun y => ev y f) x v := rfl
lemma dv_mul (v f g) : dv v (f * g) = dv v f * g + f * dv v g := sext fun x => by
  --> ⊢ (ev x) ((dv v) (f * g)) = (ev x) ((dv v) f * g + f * (dv v) g)
  simp [ev_dv, fderiv_fun_mul (ev_diff f x) (ev_diff g x)]; /-> ⊢ (ev x) f * (fderiv ℝ (fun x => (ev x) g) x) v + (ev x) g * (fderiv ℝ (fun x => (ev x) f) x) v = (fderiv ℝ (fun x => (ev x) f) x) v * (ev x) g + (ev x) f * (fderiv ℝ (fun x => (ev x) g) x) v -/ ring
lemma dv_cst (v r) : dv v (cst r) = 0 := sext fun x => by simp [ev_dv]
lemma dv_comm (v w f) : dv v (dv w f) = dv w (dv v f) := sext fun x => by
  --> ⊢ (ev x) ((dv v) ((dv w) f)) = (ev x) ((dv w) ((dv v) f))
  have h : DifferentiableAt ℝ (fderiv ℝ fun y => ev y f) x :=
    ((ev_smooth f).fderiv_right (m := (⊤ : ℕ∞)) (by simp)).differentiable (by simp) x
  simp only [ev_dv]
  --> ⊢ (fderiv ℝ (fun y => (fderiv ℝ (fun y => (ev y) f) y) w) x) v = (fderiv ℝ (fun y => (fderiv ℝ (fun y => (ev y) f) y) v) x) w
  rw [fderiv_clm_apply h (by simp), fderiv_clm_apply h (by simp)]
  --> ⊢ (fderiv ℝ (fun y => (ev y) f) x ∘SL fderiv ℝ (fun y => w) x + (fderiv ℝ (fderiv ℝ fun y => (ev y) f) x).flip w) v = (fderiv ℝ (fun y => (ev y) f) x ∘SL fderiv ℝ (fun y => v) x + (fderiv ℝ (fderiv ℝ fun y => (ev y) f) x).flip v) w
  simpa using (ev_smooth f).contDiffAt.isSymmSndFDerivAt (x := x) (by simp; exact WithTop.coe_le_coe.2 le_top) v w

def Box (R : ℝ) : Set Conf := {x | ∀ i c, |x i c| ≤ R}
lemma box_closed (R) : IsClosed (Box R) := by
  simp only [Box, Set.setOf_forall]
  --> ⊢ IsClosed (⋂ i, ⋂ i_1, {x | |(x i).ofLp i_1| ≤ R})
  exact isClosed_iInter fun i => isClosed_iInter fun c => isClosed_le (by fun_prop) continuous_const
lemma box_compact (R) : IsCompact (Box R) := by
  refine (isCompact_closedBall (0 : Conf) (√(∑ c : Fin 3, R ^ 2))).of_isClosed_subset (box_closed R) fun x hx => ?_
  --> x : Conf;  hx : x ∈ Box R  ⊢ x ∈ Metric.closedBall 0 √(∑ c, R ^ 2)
  rw [mem_closedBall_zero_iff, pi_norm_le_iff_of_nonneg (by positivity)]
  --> ⊢ ∀ (i : Fin NN), ‖x i‖ ≤ √(∑ c, R ^ 2)
  intro i; rw [EuclideanSpace.norm_eq]; gcongr with c; /-> i : Fin NN;  c : Fin 3;  a✝ : c ∈ univ  ⊢ ‖(x i).ofLp c‖ ≤ R -/ exact hx i c
lemma ball_box (R) : Metric.closedBall 0 R ⊆ Box R := fun x hx i c =>
  ((PiLp.norm_apply_le (x i) c).trans (norm_le_pi_norm x i)).trans (mem_closedBall_zero_iff.1 hx)
lemma box_int (R) {f : Conf → ℝ} (h : Continuous f) : Integrable f (volume.restrict (Box R)) :=
  h.continuousOn.integrableOn_compact (box_compact R)

def II (R : ℝ) : SF →+ ℝ := AddMonoidHom.mk' (fun f => ∫ x in Box R, ev x f) fun f g => by
  --> ⊢ ∫ (x : Conf) in Box R, (ev x) (f + g) = (∫ (x : Conf) in Box R, (ev x) f) + ∫ (x : Conf) in Box R, (ev x) g
  simpa using integral_add (box_int R (ev_cont f)) (box_int R (ev_cont g))
lemma II_def (R f) : II R f = ∫ x in Box R, ev x f := rfl
lemma II_cst (R r f) : II R (cst r * f) = r * II R f := by simp [II_def, integral_const_mul]
lemma II_mono (R) {f g : SF} (h : ∀ x, ev x f ≤ ev x g) : II R f ≤ II R g :=
  integral_mono (box_int R (ev_cont f)) (box_int R (ev_cont g)) h
lemma II_nonneg (R) {f : SF} (h : ∀ x, 0 ≤ ev x f) : 0 ≤ II R f := integral_nonneg h

def Supp (R : ℝ) (f : SF) : Prop := ∀ x ∉ Box R, ev x f = 0
lemma Supp.mul {R f} (h : Supp R f) (g) : Supp R (g * f) := fun x hx => by simp [h x hx]
lemma Supp.mul' {R f} (h : Supp R f) (g) : Supp R (f * g) := fun x hx => by simp [h x hx]
lemma Supp.sum {R} {s : Finset ℕ} {f : ℕ → SF} (h : ∀ i, Supp R (f i)) : Supp R (∑ i ∈ s, f i) :=
  fun x hx => by simp [h _ x hx]
lemma Supp.compact {R f} (h : Supp R f) : HasCompactSupport fun x => ev x f :=
  HasCompactSupport.intro (box_compact R) h
lemma Supp.dv {R f} (h : Supp R f) (v) : Supp R (dv v f) := fun x hx => by
  --> ⊢ (ev x) ((_root_.dv v) f) = 0
  have : (fun y => ev y f) =ᶠ[nhds x] fun _ => 0 :=
    Filter.eventually_of_mem ((box_closed R).isOpen_compl.mem_nhds hx) h
  --> this : (fun y => (ev y) f) =ᶠ[nhds x] fun x => 0
  simp [ev_dv, this.fderiv_eq]
lemma Supp.full {R f} (h : Supp R f) : II R f = ∫ x, ev x f :=
  setIntegral_eq_integral_of_forall_compl_eq_zero h
lemma II_dv {R f} (h : Supp R f) (v) : II R (dv v f) = 0 := by
  have i1 : Integrable fun x => ev x f := (ev_cont f).integrable_of_hasCompactSupport h.compact
  have i2 : Integrable fun x => ev x (dv v f) := (ev_cont _).integrable_of_hasCompactSupport (h.dv v).compact
  have := integral_mul_fderiv_eq_neg_fderiv_mul_of_integrable (μ := volume) (f := fun _ : Conf => (1 : ℝ))
    (g := fun x => ev x f) (v := v) (by simp) (by simpa [ev_dv] using i2) (by simpa using i1) (by simp) (fun x _ => ev_diff f x)
  --> this : ∫ (x : Conf), 1 * (fderiv ℝ (fun x => (ev x) f) x) v = -∫ (x : Conf), (fderiv ℝ (fun x => 1) x) v * (ev x) f
  rw [(h.dv v).full]; /-> ⊢ ∫ (x : Conf), (ev x) ((dv v) f) = 0 -/ simpa [ev_dv] using this

def cpl (π : Equiv.Perm (Fin NN × Fin 3)) : Conf ≃ₗ[ℝ] Conf where
  toFun x i := WithLp.toLp 2 fun c => x (π (i, c)).1 (π (i, c)).2
  invFun x i := WithLp.toLp 2 fun c => x (π.symm (i, c)).1 (π.symm (i, c)).2
  map_add' _ _ := rfl
  map_smul' _ _ := rfl
  left_inv x := by simp
  right_inv x := by simp
lemma cpl_apply (π x i c) : cpl π x i c = x (π (i, c)).1 (π (i, c)).2 := rfl
def cp (π : Equiv.Perm (Fin NN × Fin 3)) : SF →+* SF where
  toFun f := smk (fun x => ev (cpl π x) f) ((ev_smooth f).comp (cpl π).toContinuousLinearEquiv.contDiff)
  map_one' := rfl
  map_zero' := rfl
  map_mul' _ _ := rfl
  map_add' _ _ := rfl
lemma ev_cp (x π f) : ev x (cp π f) = ev (cpl π x) f := rfl
@[simp] lemma cp_cst (π r) : cp π (cst r) = cst r := rfl
lemma cp_dv (π v f) : dv v (cp π f) = cp π (dv (cpl π v) f) := sext fun x => by
  --> ⊢ (ev x) ((dv v) ((cp π) f)) = (ev x) ((cp π) ((dv ((cpl π) v)) f))
  have := ((ev_diff f _).hasFDerivAt.comp x (cpl π).toContinuousLinearEquiv.hasFDerivAt).fderiv
  --> this : fderiv ℝ ((fun x => (ev x) f) ∘ ⇑(cpl π).toContinuousLinearEquiv) x = fderiv ℝ (fun x => (ev x) f) ((cpl π).toContinuousLinearEquiv x) ∘SL ↑(cpl π).toContinuousLinearEquiv
  exact congrArg (· v) this
lemma cpl_box (π R) : cpl π ⁻¹' Box R = Box R := by
  ext x; refine ⟨fun h i c => ?_, fun h i c => h _ _⟩
  --> x : Conf;  h : x ∈ ⇑(cpl π) ⁻¹' Box R;  i : Fin NN;  c : Fin 3  ⊢ |(x i).ofLp c| ≤ R
  simpa [cpl_apply] using h (π.symm (i, c)).1 (π.symm (i, c)).2
lemma Supp.cp {R f} (h : Supp R f) (π) : Supp R (cp π f) := fun x hx =>
  h (cpl π x) (by rwa [← cpl_box π R] at hx)
lemma II_cp (R π f) : II R (cp π f) = II R f := by
  have hm : Measurable (cpl π) := (cpl π).toContinuousLinearEquiv.continuous.measurable
  obtain ⟨k, h⟩ : ∃ k : ENNReal, Measure.map (cpl π) volume = k • volume :=
    ⟨_, Measure.map_linearMap_addHaar_eq_smul_addHaar (volume : Measure Conf) (cpl π).isUnit_det'.ne_zero⟩
  have h1 := congrArg (· (Box 1)) h
  --> h1 : (Measure.map (⇑(cpl π)) volume) (Box 1) = (k • volume) (Box 1)
  simp only [Measure.map_apply hm (box_closed 1).measurableSet, cpl_box, Measure.smul_apply, smul_eq_mul] at h1
  --> h1 : volume (Box 1) = k * volume (Box 1)
  have h0 : volume (Box 1) ≠ 0 := ((Metric.measure_closedBall_pos volume 0 one_pos).trans_le (measure_mono (ball_box 1))).ne'
  have hk : k = 1 := (ENNReal.mul_left_inj h0 (box_compact 1).measure_ne_top).1 (by rw [← h1, one_mul])
  have := setIntegral_map (μ := volume) (box_closed R).measurableSet (ev_cont f).aestronglyMeasurable hm.aemeasurable
  --> this : ∫ (y : Conf) in Box R, (ev y) f ∂Measure.map (⇑(cpl π)) volume = ∫ (x : Conf) in ⇑(cpl π) ⁻¹' Box R, (ev ((cpl π) x)) f
  rw [h, hk, one_smul, cpl_box] at this
  --> this : ∫ (y : Conf) in Box R, (ev y) f ∂volume = ∫ (x : Conf) in Box R, (ev ((cpl π) x)) f
  exact this.symm

def dir (k : ℕ) (c : Fin 3) : Conf := fun i => WithLp.toLp 2 fun a => if i.1 = k ∧ k < n ∧ a = c then ell else 0
def dd (k : ℕ) (c : Fin 3) : SF →+ SF := dv (dir k c)
def posL (i : ℕ) (c : Fin 3) : Conf →L[ℝ] ℝ :=
  if h : i < n then ell⁻¹ • (EuclideanSpace.proj c).comp (ContinuousLinearMap.proj (φ := fun _ => Space) (⟨i, h.trans_le n_NN⟩ : Fin NN)) else 0
/-- Positions in units of `ell`. Indices from `n` on stand for the origin. -/
def ps (i : ℕ) (c : Fin 3) : SF := smk (posL i c) (posL i c).contDiff
lemma ev_ps (x i c) : ev x (ps i c) = if h : i < n then ell⁻¹ * x ⟨i, h.trans_le n_NN⟩ c else 0 := by
  simp only [ps, ev_smk, posL]; /-> ⊢ (if h : i < n then ell⁻¹ • EuclideanSpace.proj c ∘SL ContinuousLinearMap.proj ⟨i, ⋯⟩ else 0) x = … -/ split_ifs <;> simp
lemma dd_mul (k c f g) : dd k c (f * g) = dd k c f * g + f * dd k c g := dv_mul _ _ _
@[simp] lemma dd_cst (k c r) : dd k c (cst r) = 0 := dv_cst _ _
lemma dd_comm (k c l a f) : dd k c (dd l a f) = dd l a (dd k c f) := dv_comm _ _ _
lemma II_dd {R f} (h : Supp R f) (k c) : II R (dd k c f) = 0 := II_dv h _
lemma dd_ps (k c i a) : dd k c (ps i a) = if i = k ∧ k < n ∧ a = c then 1 else 0 := sext fun x => by
  --> ⊢ (ev x) ((dd k c) (ps i a)) = (ev x) (if i = k ∧ k < n ∧ a = c then 1 else 0)
  have : ev x (dd k c (ps i a)) = ev (dir k c) (ps i a) := congrArg (· (dir k c)) ((posL i a).fderiv (x := x))
  rw [this, ev_ps]; simp only [dir]
  --> ⊢ (if h : i < n then ell⁻¹ * if i = k ∧ k < n ∧ a = c then ell else 0 else 0) = …
  split_ifs <;> first | omega | simp [ell_pos.ne']

/-- A permutation of the first `n` indices. -/
structure Prm where
  p : Equiv.Perm ℕ
  fix : ∀ i, n ≤ i → p i = i
lemma Prm.lt (σ : Prm) {m} (h : n ≤ m) (i) : σ.p i < m ↔ i < m := by
  constructor <;> intro h1 <;> by_contra h2
  --> h1 : σ.p i < m;  h2 : ¬i < m  ⊢ False
  · have := σ.fix i (by omega); /-> this : σ.p i = i -/ omega
  --> h1 : i < m;  h2 : ¬σ.p i < m  ⊢ False
  · have := σ.p.injective (σ.fix (σ.p i) (by omega)); omega
@[simp] lemma Prm.lt7 (σ : Prm) (i) : σ.p i < 7 ↔ i < 7 := σ.lt (by have := n_six; omega) i
def Prm.fin (σ : Prm) : Equiv.Perm (Fin NN) :=
  Equiv.ofBijective (fun i => ⟨σ.p i, (σ.lt n_NN i).2 i.2⟩)
    (Finite.injective_iff_bijective.1 fun i j h => Fin.ext (σ.p.injective (congrArg Fin.val h)))
lemma Prm.fin_apply (σ : Prm) (i) : σ.fin i = ⟨σ.p i, (σ.lt n_NN i).2 i.2⟩ := rfl
def act (σ : Prm) : SF →+* SF := cp (σ.fin.prodCongr (Equiv.refl _))
lemma ev_act (x σ f) : ev x (act σ f) = ev (x ∘ σ.fin) f := rfl
@[simp] lemma act_cst (σ r) : act σ (cst r) = cst r := rfl
lemma II_act (R σ f) : II R (act σ f) = II R f := II_cp _ _ _
lemma Supp.act {R f} (h : Supp R f) (σ) : Supp R (act σ f) := h.cp _
lemma act_act {σ τ ρ : Prm} (h : ∀ i < n, ρ.p i = σ.p (τ.p i)) (f) : act σ (act τ f) = act ρ f := sext fun x => by
  --> ⊢ (ev x) ((act σ) ((act τ) f)) = (ev x) ((act ρ) f)
  have h' : ∀ i, ρ.p i = σ.p (τ.p i) := fun i => by
    --> i : ℕ  ⊢ ρ.p i = σ.p (τ.p i)
    rcases lt_or_ge i n with hi | hi
    --> hi : i < n
    · exact h i hi
    --> hi : n ≤ i
    · simp [Prm.fix _ i hi]
  simp [ev_act, Function.comp_def, Prm.fin_apply, h']
@[simp] lemma act_ps (σ i c) : act σ (ps i c) = ps (σ.p i) c := sext fun x => by
  --> ⊢ (ev x) ((act σ) (ps i c)) = (ev x) (ps (σ.p i) c)
  simp [ev_act, ev_ps, σ.lt le_rfl, Prm.fin_apply]
@[simp] lemma act_dd (σ k c f) : act σ (dd k c f) = dd (σ.p k) c (act σ f) := by
  have : cpl (σ.fin.prodCongr (Equiv.refl _)) (dir (σ.p k) c) = dir k c := by
    ext i a; /-> i : Fin NN;  a : Fin 3  ⊢ ((cpl (Equiv.prodCongr σ.fin (Equiv.refl (Fin 3)))) (dir (σ.p k) c) i).ofLp a = (dir k c i).ofLp a -/ simp [cpl_apply, dir, Prm.fin_apply, σ.lt le_rfl]
  --> this : (cpl (Equiv.prodCongr σ.fin (Equiv.refl (Fin 3)))) (dir (σ.p k) c) = dir k c
  rw [dd, dd, act, cp_dv, this]
def swp (a b : ℕ) (ha : a < n) (hb : b < n) : Prm :=
  ⟨Equiv.swap a b, fun i hi => Equiv.swap_apply_of_ne_of_ne (by omega) (by omega)⟩
lemma swp_fin (a b ha hb) : (swp a b ha hb).fin = Equiv.swap ⟨a, ha.trans_le n_NN⟩ ⟨b, hb.trans_le n_NN⟩ := by
  ext i; simp only [Prm.fin_apply, swp, Equiv.swap_apply_def, Fin.ext_iff]; /-> i : Fin NN  ⊢ (if ↑i = a then b else if ↑i = b then a else ↑i) = ↑(if ↑i = a then ⟨b, ⋯⟩ else if ↑i = b then ⟨a, ⋯⟩ else i) -/ split_ifs <;> rfl
lemma n0 : 0 < n := by have := n_two; /-> this : 2 ≤ n -/ omega
lemma n1 : 1 < n := n_two
def sw01 : Prm := swp 0 1 n0 n1

/-! ## The centrifugal inequality: L² ≥ 2 on functions that are odd in a pair -/

def rr (c : Fin 3) : SF := ps 0 c - ps 1 c
def DD (c : Fin 3) : SF →+ SF := dd 0 c - dd 1 c
def LL (a b : Fin 3) (f : SF) : SF := rr a * DD b f - rr b * DD a f
def i0 : Fin NN := ⟨0, n0.trans_le n_NN⟩
def i1 : Fin NN := ⟨1, n1.trans_le n_NN⟩
lemma i01 : i0 ≠ i1 := fun h => absurd (congrArg Fin.val h) Nat.zero_ne_one
def mir (a : Fin 3) : Equiv.Perm (Fin NN × Fin 3) := Equiv.swap (i0, a) (i1, a)
lemma mir_apply (a x i c) : cpl (mir a) x i c = if c = a then x (Equiv.swap i0 i1 i) c else x i c := by
  rw [cpl_apply, mir]
  --> ⊢ (x ((Equiv.swap (i0, a) (i1, a)) (i, c)).1).ofLp ((Equiv.swap (i0, a) (i1, a)) (i, c)).2 = …
  by_cases h : c = a
  --> h : c = a
  · subst h; simp only [Equiv.swap_apply_def, Prod.mk.injEq, and_true, if_true]; /-> ⊢ (x (if i = i0 then (i1, c) else if i = i1 then (i0, c) else (i, c)).1).ofLp (if i = i0 then (i1, c) else if i = i1 then (i0, c) else (i, c)).2 = (x (if i = i0 then i1 else if i = i1 then i0 else i)).ofLp c -/ split_ifs <;> rfl
  --> h : ¬c = a
  · simp [Equiv.swap_apply_def, h]
lemma ev_rr (x c) : ev x (rr c) = ell⁻¹ * (x i0 c - x i1 c) := by
  rw [rr, map_sub, ev_ps, ev_ps, dif_pos n0, dif_pos n1, mul_sub]; /-> ⊢ ell⁻¹ * (x ⟨0, ⋯⟩).ofLp c - ell⁻¹ * (x ⟨1, ⋯⟩).ofLp c = ell⁻¹ * (x i0).ofLp c - ell⁻¹ * (x i1).ofLp c -/ rfl
lemma dir0 (c i a) : dir 0 c i a = if i = i0 ∧ a = c then ell else 0 := by
  simp only [dir, n0, true_and, Fin.ext_iff, i0]
lemma dir1 (c i a) : dir 1 c i a = if i = i1 ∧ a = c then ell else 0 := by
  simp only [dir, n1, true_and, Fin.ext_iff, i1]
lemma mir_rr (a c) : cp (mir a) (rr c) = (if c = a then -1 else 1) * rr c := sext fun x => by
  --> ⊢ (ev x) ((cp (mir a)) (rr c)) = (ev x) ((if c = a then -1 else 1) * rr c)
  by_cases h : c = a <;> simp [ev_cp, ev_rr, mir_apply, h]; /-> h : c = a  ⊢ ell⁻¹ * ((x i1).ofLp a - (x i0).ofLp a) = -(ell⁻¹ * ((x i0).ofLp a - (x i1).ofLp a)) -/ ring
lemma mir_DD (a c f) : DD c (cp (mir a) f) = (if c = a then -1 else 1) * cp (mir a) (DD c f) := by
  have h0 : cpl (mir a) (dir 0 c) = if c = a then dir 1 c else dir 0 c := by
    ext i b; /-> i : Fin NN;  b : Fin 3  ⊢ ((cpl (mir a)) (dir 0 c) i).ofLp b = ((if c = a then dir 1 c else dir 0 c) i).ofLp b -/ by_cases h : c = a <;> by_cases hb : b = c <;> simp_all [mir_apply, dir0, dir1, Equiv.swap_apply_eq_iff, @eq_comm _ a c]
  have h1 : cpl (mir a) (dir 1 c) = if c = a then dir 0 c else dir 1 c := by
    ext i b; /-> i : Fin NN;  b : Fin 3  ⊢ ((cpl (mir a)) (dir 1 c) i).ofLp b = ((if c = a then dir 0 c else dir 1 c) i).ofLp b -/ by_cases h : c = a <;> by_cases hb : b = c <;> simp_all [mir_apply, dir0, dir1, Equiv.swap_apply_eq_iff, @eq_comm _ a c]
  simp only [DD, AddMonoidHom.sub_apply, dd, cp_dv, h0, h1, map_sub]; /-> ⊢ (cp (mir a)) ((dv (if c = a then dir 1 c else dir 0 c)) f) - (cp (mir a)) ((dv (if c = a then dir 0 c else dir 1 c)) f) = (if c = a then -1 else 1) * ((cp (mir a)) ((dv (dir 0 c)) f) - (cp (mir a)) ((dv (dir 1 c)) f)) -/ split_ifs <;> ring
lemma mir_mir (a f) : cp (mir a) (cp (mir a) f) = f := sext fun x => by
  --> ⊢ (ev x) ((cp (mir a)) ((cp (mir a)) f)) = (ev x) f
  rw [ev_cp, ev_cp]; congr 2; ext i c; /-> i : Fin NN;  c : Fin 3  ⊢ ((cpl (mir a)) ((cpl (mir a)) x) i).ofLp c = (x i).ofLp c -/ by_cases h : c = a <;> simp [mir_apply, h]
lemma mir_comm (a b f) : cp (mir a) (cp (mir b) f) = cp (mir b) (cp (mir a) f) := sext fun x => by
  --> ⊢ (ev x) ((cp (mir a)) ((cp (mir b)) f)) = (ev x) ((cp (mir b)) ((cp (mir a)) f))
  simp only [ev_cp]; congr 2; ext i c; simp only [mir_apply]; /-> i : Fin NN;  c : Fin 3  ⊢ (if c = b then if c = a then (x ((Equiv.swap i0 i1) ((Equiv.swap i0 i1) i))).ofLp c else (x ((Equiv.swap i0 i1) i)).ofLp c else if c = a then (x ((Equiv.swap i0 i1) i)).ofLp c else (x i).ofLp c) = if c = a then if c = b then (x ((Equiv.swap i0 i1) ((Equiv.swap i0 i1) i))).ofLp c else (x ((Equiv.swap i0 i1) i)).ofLp c else if c = b then (x ((Equiv.swap i0 i1) i)).ofLp c else (x i).ofLp c -/ split_ifs <;> rfl
lemma mir_all (f) : act sw01 f = cp (mir 2) (cp (mir 1) (cp (mir 0) f)) := sext fun x => by
  --> ⊢ (ev x) ((act sw01) f) = (ev x) ((cp (mir 2)) ((cp (mir 1)) ((cp (mir 0)) f)))
  simp only [ev_cp, ev_act, show sw01.fin = Equiv.swap i0 i1 from swp_fin _ _ _ _]
  --> ⊢ (ev (x ∘ ⇑(Equiv.swap i0 i1))) f = (ev ((cpl (mir 0)) ((cpl (mir 1)) ((cpl (mir 2)) x)))) f
  congr 2; ext i c; /-> i : Fin NN;  c : Fin 3  ⊢ ((x ∘ ⇑(Equiv.swap i0 i1)) i).ofLp c = ((cpl (mir 0)) ((cpl (mir 1)) ((cpl (mir 2)) x)) i).ofLp c -/ fin_cases c <;> simp [mir_apply]
lemma DD_mul (c f g) : DD c (f * g) = DD c f * g + f * DD c g := by
  simp only [DD, AddMonoidHom.sub_apply, dd_mul]; /-> ⊢ (dd 0 c) f * g + f * (dd 0 c) g - ((dd 1 c) f * g + f * (dd 1 c) g) = ((dd 0 c) f - (dd 1 c) f) * g + f * ((dd 0 c) g - (dd 1 c) g) -/ ring
lemma DD_rr (c a) : DD c (rr a) = if a = c then 2 else 0 := by
  by_cases h : a = c <;> simp [DD, rr, dd_ps, n0, n1, h]; /-> h : a = c  ⊢ 1 + 1 = 2 -/ ring
lemma LL_mul (a b f g) : LL a b (f * g) = LL a b f * g + f * LL a b g := by
  simp only [LL, DD_mul]; /-> ⊢ rr a * ((DD b) f * g + f * (DD b) g) - rr b * ((DD a) f * g + f * (DD a) g) = (rr a * (DD b) f - rr b * (DD a) f) * g + f * (rr a * (DD b) g - rr b * (DD a) g) -/ ring
lemma LL_add (a b f g) : LL a b (f + g) = LL a b f + LL a b g := by simp only [LL, map_add]; /-> ⊢ rr a * ((DD b) f + (DD b) g) - rr b * ((DD a) f + (DD a) g) = rr a * (DD b) f - rr b * (DD a) f + (rr a * (DD b) g - rr b * (DD a) g) -/ ring
lemma LL_sub (a b f g) : LL a b (f - g) = LL a b f - LL a b g := by simp only [LL, map_sub]; /-> ⊢ rr a * ((DD b) f - (DD b) g) - rr b * ((DD a) f - (DD a) g) = rr a * (DD b) f - rr b * (DD a) f - (rr a * (DD b) g - rr b * (DD a) g) -/ ring
lemma LL_cst (a b r) : LL a b (cst r) = 0 := by simp [LL, DD]
lemma II_LL {R f} (h : Supp R f) {a b} (hab : a ≠ b) : II R (LL a b f) = 0 := by
  have : LL a b f = DD b (rr a * f) - DD a (rr b * f) := by simp [LL, DD_mul, DD_rr, hab, hab.symm]
  simp [this, DD, II_dd (h.mul _)]

lemma odd_small {R f a} (h : Supp R f) (ho : cp (mir a) f = -f) : ∃ C : ℝ, ∀ x, ev x f ^ 2 ≤ C ^ 2 * ev x (rr a) ^ 2 := by
  obtain ⟨C, hC⟩ := ContDiff.lipschitzWith_of_hasCompactSupport h.compact (ev_smooth f) (by simp)
  --> C : NNReal;  hC : LipschitzWith C fun x => (ev x) f
  refine ⟨C * ‖dir 0 a - dir 1 a‖, fun x => ?_⟩
  --> x : Conf  ⊢ (ev x) f ^ 2 ≤ (↑C * ‖dir 0 a - dir 1 a‖) ^ 2 * (ev x) (rr a) ^ 2
  have h1 := hC.norm_sub_le x (cpl (mir a) x)
  --> h1 : ‖(ev x) f - (ev ((cpl (mir a)) x)) f‖ ≤ ↑C * ‖x - (cpl (mir a)) x‖
  have h2 : x - cpl (mir a) x = ev x (rr a) • (dir 0 a - dir 1 a) := by
    ext i c
    --> i : Fin NN;  c : Fin 3
    --> ⊢ ((x - (cpl (mir a)) x) i).ofLp c = (((ev x) (rr a) • (dir 0 a - dir 1 a)) i).ofLp c
    have := ell_pos.ne'
    --> this : ell ≠ 0
    by_cases hc : c = a <;> by_cases e0 : i = i0 <;> by_cases e1 : i = i1 <;>
      simp [mir_apply, dir0, dir1, ev_rr, hc, e0, e1, i01, i01.symm, Equiv.swap_apply_def] <;> field_simp <;> ring
  rw [h2, norm_smul, ← ev_cp, ho, map_neg, sub_neg_eq_add, ← two_mul] at h1
  --> h1 : ‖2 * (ev x) f‖ ≤ ↑C * (‖(ev x) (rr a)‖ * ‖dir 0 a - dir 1 a‖)
  simp only [Real.norm_eq_abs, abs_mul, abs_two] at h1
  --> h1 : 2 * |(ev x) f| ≤ ↑C * (|(ev x) (rr a)| * ‖dir 0 a - dir 1 a‖)
  rw [← sq_abs (ev x f), ← sq_abs (ev x (rr a)), ← mul_pow]
  --> ⊢ |(ev x) f| ^ 2 ≤ (↑C * ‖dir 0 a - dir 1 a‖ * |(ev x) (rr a)|) ^ 2
  gcongr; /-> ⊢ |(ev x) f| ≤ ↑C * ‖dir 0 a - dir 1 a‖ * |(ev x) (rr a)| -/ nlinarith [abs_nonneg (ev x f)]

lemma wirtinger {R f a b} (h : Supp R f) (hab : a ≠ b) (ho : cp (mir a) f = -f) :
    4 * II R (f ^ 2) ≤ II R (LL a b f ^ 2) := by
  let E (ε : ℝ) (x : Conf) : ℝ :=
    (ε * (ev x (rr a) ^ 2 + ε)⁻¹ + ε * ev x (rr b) ^ 2 * (ev x (rr a) ^ 2 + ε)⁻¹ ^ 2) * ev x f ^ 2
  have key : ∀ ε > 0, 4 * II R (f ^ 2) ≤ II R (LL a b f ^ 2) + 4 * ∫ x in Box R, E ε x := fun ε hε => by
    --> ε : ℝ;  hε : ε > 0  ⊢ 4 * (II R) (f ^ 2) ≤ (II R) (LL a b f ^ 2) + 4 * ∫ (x : Conf) in Box R, E ε x
    obtain ⟨g, hg⟩ : ∃ g : SF, ∀ x, ev x g = (ev x (rr a) ^ 2 + ε)⁻¹ :=
      ⟨smk _ ((((ev_smooth (rr a)).pow 2).add (contDiff_const (c := ε))).inv fun x => by positivity), fun _ => rfl⟩
    have g1 : (rr a * rr a + cst ε) * g = cst 1 := sext fun x => by
      --> x : Conf  ⊢ (ev x) ((rr a * rr a + cst ε) * g) = (ev x) (cst 1)
      simp only [map_mul, map_add, ev_cst, hg]; /-> ⊢ ((ev x) (rr a) * (ev x) (rr a) + ε) * ((ev x) (rr a) ^ 2 + ε)⁻¹ = 1 -/ field_simp
    have la : LL a b (rr a) = -2 * rr b := by simp [LL, DD_rr, hab]; /-> ⊢ rr b * 2 = 2 * rr b -/ ring
    have lb : LL a b (rr b) = 2 * rr a := by simp [LL, DD_rr, hab.symm]; /-> ⊢ rr a * 2 = 2 * rr a -/ ring
    have g2 := congrArg (LL a b) g1
    --> g2 : LL a b ((rr a * rr a + cst ε) * g) = LL a b (cst 1)
    simp only [LL_mul, LL_add, LL_cst, la] at g2
    --> g2 : (-2 * rr b * rr a + rr a * (-2 * rr b) + 0) * g + (rr a * rr a + cst ε) * LL a b g = 0
    rw [map_one] at g1
    --> g1 : (rr a * rr a + cst ε) * g = 1
    have g3 : LL a b g = 4 * rr a * rr b * g ^ 2 := by linear_combination g * g2 - LL a b g * g1
    have e : (LL a b f + 2 * rr a * rr b * g * f) ^ 2 = LL a b f ^ 2 + cst 2 * LL a b (rr a * rr b * g * f * f)
        - cst 4 * f ^ 2 + cst 4 * ((cst ε * g + cst ε * rr b ^ 2 * g ^ 2) * f ^ 2) := by
      simp only [LL_mul, la, lb, g3, map_ofNat]
      --> ⊢ … = LL a b f ^ 2 + 2 * ((((-2 * rr b * rr b + rr a * (2 * rr a)) * g + rr a * rr b * (4 * rr a * rr b * g ^ 2)) * f + rr a * rr b * g * LL a b f) * f + rr a * rr b * g * f * LL a b f) - 4 * f ^ 2 + 4 * …
      linear_combination (-4 * f ^ 2 * (1 + rr b ^ 2 * g)) * g1
    have p : 0 ≤ II R ((LL a b f + 2 * rr a * rr b * g * f) ^ 2) := II_nonneg R fun x => by rw [map_pow]; /-> x : Conf  ⊢ 0 ≤ (ev x) (LL a b f + 2 * rr a * rr b * g * f) ^ 2 -/ positivity
    rw [e] at p
    --> p : 0 ≤ (II R) (LL a b f ^ 2 + cst 2 * LL a b (rr a * rr b * g * f * f) - cst 4 * f ^ 2 + cst 4 * ((cst ε * g + cst ε * rr b ^ 2 * g ^ 2) * f ^ 2))
    simp only [map_add, map_sub, II_cst, II_LL (h.mul _) hab] at p
    --> p : 0 ≤ (II R) (LL a b f ^ 2) + 2 * 0 - 4 * (II R) (f ^ 2) + 4 * (II R) …
    have : II R ((cst ε * g + cst ε * rr b ^ 2 * g ^ 2) * f ^ 2) = ∫ x in Box R, E ε x := by
      simp only [II_def, map_mul, map_add, map_pow, ev_cst, hg, E]
    linarith
  obtain ⟨C, hC⟩ := odd_small h ho
  --> C : ℝ;  hC : ∀ (x : Conf), (ev x) f ^ 2 ≤ C ^ 2 * (ev x) (rr a) ^ 2
  have lim := tendsto_integral_of_dominated_convergence (μ := volume.restrict (Box R))
    (F := fun k : ℕ => E (1 / (k + 1))) (f := fun _ => 0) (fun x => ev x f ^ 2 + C ^ 2 * ev x (rr b) ^ 2)
    (fun k => by
      --> k : ℕ  ⊢ AEStronglyMeasurable (E (1 / (↑k + 1))) (volume.restrict (Box R))
      have := (ev_cont f).measurable; have := (ev_cont (rr a)).measurable; have := (ev_cont (rr b)).measurable
      --> this✝¹ : Measurable fun x => (ev x) f;  this✝ : Measurable fun x => (ev x) (rr a)
      --> this : Measurable fun x => (ev x) (rr b)
      exact Measurable.aestronglyMeasurable (by simp only [E]; /-> ⊢ Measurable fun x => (1 / (↑k + 1) * ((ev x) (rr a) ^ 2 + 1 / (↑k + 1))⁻¹ + 1 / (↑k + 1) * (ev x) (rr b) ^ 2 * ((ev x) (rr a) ^ 2 + 1 / (↑k + 1))⁻¹ ^ 2) * (ev x) f ^ 2 -/ fun_prop))
    (box_int R (by fun_prop))
    (fun k => ae_of_all _ fun x => by
      --> k : ℕ;  x : Conf  ⊢ ‖E (1 / (↑k + 1)) x‖ ≤ (ev x) f ^ 2 + C ^ 2 * (ev x) (rr b) ^ 2
      have hε : (0 : ℝ) < 1 / (k + 1) := by positivity
      generalize (1 : ℝ) / (k + 1) = ε at hε
      --> ε : ℝ;  hε : 0 < ε  ⊢ ‖E ε x‖ ≤ (ev x) f ^ 2 + C ^ 2 * (ev x) (rr b) ^ 2
      have hx := hC x
      --> hx : (ev x) f ^ 2 ≤ C ^ 2 * (ev x) (rr a) ^ 2
      simp only [E]; rw [Real.norm_of_nonneg (by positivity)]
      --> ⊢ (ε * ((ev x) (rr a) ^ 2 + ε)⁻¹ + ε * (ev x) (rr b) ^ 2 * ((ev x) (rr a) ^ 2 + ε)⁻¹ ^ 2) * (ev x) f ^ 2 ≤ …
      have h1 : ε * (ev x (rr a) ^ 2 + ε)⁻¹ ≤ 1 := mul_inv_le_one_of_le₀ (by nlinarith) (by positivity)
      have h2 : ev x (rr a) ^ 2 * (ev x (rr a) ^ 2 + ε)⁻¹ ≤ 1 := mul_inv_le_one_of_le₀ (by nlinarith) (by positivity)
      calc _ = (ε * (ev x (rr a) ^ 2 + ε)⁻¹) * (ev x f ^ 2 + ev x (rr b) ^ 2 * (ev x f ^ 2 * (ev x (rr a) ^ 2 + ε)⁻¹)) := by ring
        _ ≤ 1 * (ev x f ^ 2 + ev x (rr b) ^ 2 * (C ^ 2 * ev x (rr a) ^ 2 * (ev x (rr a) ^ 2 + ε)⁻¹)) := by gcongr
        _ ≤ 1 * (ev x f ^ 2 + ev x (rr b) ^ 2 * (C ^ 2 * 1)) := by rw [mul_assoc]; /-> ⊢ 1 * ((ev x) f ^ 2 + (ev x) (rr b) ^ 2 * (C ^ 2 * ((ev x) (rr a) ^ 2 * ((ev x) (rr a) ^ 2 + ε)⁻¹))) ≤ … -/ gcongr
        _ = _ := by ring)
    (ae_of_all _ fun x => by
      --> x : Conf  ⊢ Filter.Tendsto (fun n => E (1 / (↑n + 1)) x) Filter.atTop (nhds 0)
      by_cases hx : ev x (rr a) = 0
      --> hx : (ev x) (rr a) = 0
      · have : ev x f = 0 := by simpa [hx] using hC x
        simp [E, this]
      --> hx : ¬(ev x) (rr a) = 0
      · have : ContinuousAt (fun ε => E ε x) 0 := by
          have : ev x (rr a) ^ 2 + 0 ≠ 0 := by simpa
          simp only [E]; /-> ⊢ ContinuousAt (fun ε => (ε * ((ev x) (rr a) ^ 2 + ε)⁻¹ + ε * (ev x) (rr b) ^ 2 * ((ev x) (rr a) ^ 2 + ε)⁻¹ ^ 2) * (ev x) f ^ 2) 0 -/ fun_prop (disch := exact this)
        have h0 : E 0 x = 0 := by simp [E]
        exact h0 ▸ this.tendsto.comp tendsto_one_div_add_atTop_nhds_zero_nat)
  --> lim : Filter.Tendsto (fun n => ∫ (a : Conf) in Box R, E (1 / (↑n + 1)) a) Filter.atTop (nhds (∫ (a : Conf) in Box R, 0))
  simpa using ge_of_tendsto' ((lim.const_mul 4).const_add (II R (LL a b f ^ 2))) fun k => key _ (by positivity)

def LQ (f : SF) : SF := LL 0 1 f ^ 2 + LL 0 2 f ^ 2 + LL 1 2 f ^ 2 - cst 8 * f ^ 2
lemma LQ_odd {R f a} (h : Supp R f) (ho : cp (mir a) f = -f) : 0 ≤ II R (LQ f) := by
  have w := fun b hab => wirtinger (b := b) h hab ho
  --> w : ∀ (b : Fin 3), a ≠ b → 4 * (II R) (f ^ 2) ≤ (II R) (LL a b f ^ 2)
  have w' : ∀ b, a ≠ b → 4 * II R (f ^ 2) ≤ II R (LL b a f ^ 2) := fun b hb => by
    --> b : Fin 3;  hb : a ≠ b  ⊢ 4 * (II R) (f ^ 2) ≤ (II R) (LL b a f ^ 2)
    convert w b hb using 2; simp only [LL]; /-> ⊢ (rr b * (DD a) f - rr a * (DD b) f) ^ 2 = (rr a * (DD b) f - rr b * (DD a) f) ^ 2 -/ ring
  simp only [LQ, map_add, map_sub, II_cst]
  --> ⊢ 0 ≤ (II R) (LL 0 1 f ^ 2) + (II R) (LL 0 2 f ^ 2) + (II R) (LL 1 2 f ^ 2) - 8 * (II R) (f ^ 2)
  have p : ∀ a b, 0 ≤ II R (LL a b f ^ 2) := fun a b => II_nonneg R fun x => by rw [map_pow]; /-> ho : (cp (mir a✝)) f = -f;  w : ∀ (b : Fin 3), a✝ ≠ b → 4 * (II R) (f ^ 2) ≤ (II R) (LL a✝ b f ^ 2);  w' : ∀ (b : Fin 3), a✝ ≠ b → 4 * (II R) (f ^ 2) ≤ (II R) (LL b a✝ f ^ 2);  b : Fin 3;  x : Conf  ⊢ 0 ≤ (ev x) (LL a b f) ^ 2 -/ positivity
  have := p 0 1; have := p 0 2; have := p 1 2
  --> this✝¹ : 0 ≤ (II R) (LL 0 1 f ^ 2);  this✝ : 0 ≤ (II R) (LL 0 2 f ^ 2)
  --> this : 0 ≤ (II R) (LL 1 2 f ^ 2)
  obtain rfl | rfl | rfl : a = 0 ∨ a = 1 ∨ a = 2 := by omega
  · linarith [w 1 (by decide), w 2 (by decide)]
  · linarith [w' 0 (by decide), w 2 (by decide)]
  · linarith [w' 0 (by decide), w' 1 (by decide)]
lemma LQ_step {R f} (a) (h : Supp R f) (he : 0 ≤ II R (LQ (f + cp (mir a) f))) : 0 ≤ II R (LQ f) := by
  have ho : 0 ≤ II R (LQ (f - cp (mir a) f)) :=
    LQ_odd (a := a) (fun x hx => by simp [h x hx, h.cp _ x hx]) (by simp [mir_mir])
  have e : ∀ b c, LL b c (cp (mir a) f) ^ 2 = cp (mir a) (LL b c f) ^ 2 := fun b c => by
    --> b c : Fin 3  ⊢ LL b c ((cp (mir a)) f) ^ 2 = (cp (mir a)) (LL b c f) ^ 2
    simp only [LL, mir_DD, map_sub, map_mul, mir_rr]; /-> ⊢ (rr b * ((if c = a then -1 else 1) * (cp (mir a)) ((DD c) f)) - rr c * ((if b = a then -1 else 1) * (cp (mir a)) ((DD b) f))) ^ 2 = ((if b = a then -1 else 1) * rr b * (cp (mir a)) ((DD c) f) - (if c = a then -1 else 1) * rr c * (cp (mir a)) ((DD b) f)) ^ 2 -/ split_ifs <;> ring
  have : LQ (f + cp (mir a) f) + LQ (f - cp (mir a) f) = cst 2 * (LQ f + cp (mir a) (LQ f)) := by
    simp only [LQ, LL_add, LL_sub, map_add, map_sub, map_mul, map_pow, ← e, map_ofNat]; ring
  have := congrArg (II R) this
  --> this : (II R) (LQ (f + (cp (mir a)) f) + LQ (f - (cp (mir a)) f)) = (II R) (cst 2 * (LQ f + (cp (mir a)) (LQ f)))
  simp only [map_add, II_cst, II_cp] at this
  --> this : (II R) (LQ (f + (cp (mir a)) f)) + (II R) (LQ (f - (cp (mir a)) f)) = 2 * ((II R) (LQ f) + (II R) (LQ f))
  linarith
theorem centrifugal {R f} (h : Supp R f) (ho : act sw01 f = -f) : 0 ≤ II R (LQ f) := by
  have s : ∀ {f} a, Supp R f → Supp R (f + cp (mir a) f) := fun a h x hx => by simp [h x hx, h.cp _ x hx]
  refine LQ_step 0 h (LQ_step 1 (s 0 h) (LQ_odd (a := 2) (s 1 (s 0 h)) ?_))
  --> ⊢ (cp (mir 2)) (f + (cp (mir 0)) f + (cp (mir 1)) (f + (cp (mir 0)) f)) = -(f + (cp (mir 0)) f + (cp (mir 1)) (f + (cp (mir 0)) f))
  have h2 : cp (mir 2) f = -cp (mir 1) (cp (mir 0) f) := by
    have := congrArg (cp (mir 2)) ho
    --> this : (cp (mir 2)) ((act sw01) f) = (cp (mir 2)) (-f)
    rw [mir_all, mir_mir] at this; /-> this : (cp (mir 1)) ((cp (mir 0)) f) = (cp (mir 2)) (-f) -/ simp [this]
  simp only [map_add, mir_comm 2 1, mir_comm 2 0, h2, map_neg, mir_comm 0 1, mir_mir]; /-> ⊢ -(cp (mir 1)) ((cp (mir 0)) f) + -(cp (mir 1)) f + (-(cp (mir 0)) f + -f) = -(f + (cp (mir 0)) f + ((cp (mir 1)) f + (cp (mir 1)) ((cp (mir 0)) f))) -/ ring

/-! ## Monomials in u = 1 / (1 + r²), with exponents counted in halves -/

def ww (i j : ℕ) : SF := 1 + ∑ c, (ps i c - ps j c) * (ps i c - ps j c)
lemma ww_one (x i j) : 1 ≤ ev x (ww i j) := by
  simp only [ww, map_add, map_one, map_sum, map_mul, ← sq, map_pow, le_add_iff_nonneg_right]; /-> ⊢ 0 ≤ ∑ x_1, (ev x) (ps i x_1 - ps j x_1) ^ 2 -/ positivity
lemma ww_pos (x i j) : 0 < ev x (ww i j) := one_pos.trans_le (ww_one x i j)
lemma ww_comm (i j) : ww i j = ww j i := by simp only [ww, Fin.sum_univ_three]; /-> ⊢ 1 + ((ps i 0 - ps j 0) * (ps i 0 - ps j 0) + (ps i 1 - ps j 1) * (ps i 1 - ps j 1) + (ps i 2 - ps j 2) * (ps i 2 - ps j 2)) = 1 + ((ps j 0 - ps i 0) * (ps j 0 - ps i 0) + (ps j 1 - ps i 1) * (ps j 1 - ps i 1) + (ps j 2 - ps i 2) * (ps j 2 - ps i 2)) -/ ring
def lg (i j : ℕ) : SF := smk _ ((ev_smooth (ww i j)).log fun x => (ww_pos x i j).ne')
lemma ev_lg (x i j) : ev x (lg i j) = Real.log (ev x (ww i j)) := rfl
def sexp (f : SF) : SF := smk _ (ev_smooth f).exp
lemma ev_sexp (x f) : ev x (sexp f) = Real.exp (ev x f) := rfl
def mono (e : ℕ → ℕ → ℝ) : SF := sexp (∑ i ∈ range 7, ∑ j ∈ range 7, cst (-e i j / 4) * lg i j)
def ind (a b i j : ℕ) : ℝ := if a = b then 0 else (if a = i ∧ b = j then 1 else 0) + (if b = i ∧ a = j then 1 else 0)
lemma mono_congr {e e'} (h : ∀ i < 7, ∀ j < 7, e i j = e' i j) : mono e = mono e' :=
  congrArg sexp (sum_congr rfl fun i hi => sum_congr rfl fun j hj => by rw [h i (mem_range.1 hi) j (mem_range.1 hj)])
lemma mono_add (e e' : ℕ → ℕ → ℝ) : mono (fun i j => e i j + e' i j) = mono e * mono e' := sext fun x => by
  --> ⊢ (ev x) (mono fun i j => e i j + e' i j) = (ev x) (mono e * mono e')
  simp only [mono, map_mul, ev_sexp, ← Real.exp_add, neg_add, add_div, map_add, add_mul, sum_add_distrib]
lemma mono_pos (x e) : 0 < ev x (mono e) := Real.exp_pos _
lemma mono_le {e : ℕ → ℕ → ℝ} (h : ∀ i < 7, ∀ j < 7, 0 ≤ e i j) (x) : ev x (mono e) ≤ 1 := by
  simp only [mono, ev_sexp, Real.exp_le_one_iff, map_sum, map_mul, ev_cst, ev_lg]
  --> ⊢ ∑ x_1 ∈ range 7, ∑ x_2 ∈ range 7, -e x_1 x_2 / 4 * Real.log ((ev x) (ww x_1 x_2)) ≤ 0
  refine sum_nonpos fun i hi => sum_nonpos fun j hj => ?_
  --> i : ℕ;  hi : i ∈ range 7;  j : ℕ;  hj : j ∈ range 7  ⊢ -e i j / 4 * Real.log ((ev x) (ww i j)) ≤ 0
  nlinarith [h i (mem_range.1 hi) j (mem_range.1 hj), Real.log_nonneg (ww_one x i j)]
lemma mono_zero : mono (fun _ _ => 0) = 1 := sext fun x => by simp [mono, ev_sexp]
lemma ev_mono_ind {a b} (ha : a < 7) (hb : b < 7) (t : ℝ) (x) :
    ev x (mono fun i j => t * ind a b i j) = Real.exp (-t / 2 * Real.log (ev x (ww a b))) := by
  simp only [mono, ev_sexp, map_sum, map_mul, ev_cst, ev_lg]; congr 1
  --> ⊢ ∑ x_1 ∈ range 7, ∑ x_2 ∈ range 7, -(t * ind a b x_1 x_2) / 4 * Real.log ((ev x) (ww x_1 x_2)) = -t / 2 * Real.log ((ev x) (ww a b))
  by_cases h : a = b
  --> h : a = b
  · simp [ind, h, ww]
  --> h : ¬a = b
  · have : ∀ i j, -(t * ind a b i j) / 4 * Real.log (ev x (ww i j)) = ind a b i j * (-t / 4 * Real.log (ev x (ww i j))) := by
      intros; /-> ⊢ -(t * ind a b i✝ j✝) / 4 * Real.log ((ev x) (ww i✝ j✝)) = ind a b i✝ j✝ * (-t / 4 * Real.log ((ev x) (ww i✝ j✝))) -/ ring
    simp only [this]
    --> ⊢ ∑ x_1 ∈ range 7, ∑ x_2 ∈ range 7, ind a b x_1 x_2 * (-t / 4 * Real.log ((ev x) (ww x_1 x_2))) = -t / 2 * Real.log ((ev x) (ww a b))
    simp [ind, h, add_mul, sum_add_distrib, ite_and, ha, hb, ww_comm b a]; /-> ⊢ -t / 4 * Real.log ((ev x) (ww a b)) + -t / 4 * Real.log ((ev x) (ww a b)) = -t / 2 * Real.log ((ev x) (ww a b)) -/ ring
lemma mono_ww {a b} (ha : a < 7) (hb : b < 7) : mono (fun i j => -2 * ind a b i j) = ww a b := sext fun x => by
  --> ⊢ (ev x) (mono fun i j => -2 * ind a b i j) = (ev x) (ww a b)
  rw [ev_mono_ind ha hb]; /-> ⊢ Real.exp (- -2 / 2 * Real.log ((ev x) (ww a b))) = (ev x) (ww a b) -/ simp [Real.exp_log (ww_pos x a b)]
def uu (a b : ℕ) : SF := mono fun i j => 2 * ind a b i j
lemma ev_uu {a b} (ha : a < 7) (hb : b < 7) (x) : ev x (uu a b) = (ev x (ww a b))⁻¹ := by
  rw [uu, ev_mono_ind ha hb]; /-> ⊢ Real.exp (-2 / 2 * Real.log ((ev x) (ww a b))) = ((ev x) (ww a b))⁻¹ -/ simp [Real.exp_neg, Real.exp_log (ww_pos x a b)]
lemma dd_lg {i j k} (hi : i < 7) (hj : j < 7) (hk : k < n) (c) : dd k c (lg i j) =
    (if i = k then 2 * uu k j * (ps k c - ps j c) else 0) + (if j = k then 2 * uu k i * (ps k c - ps i c) else 0) := sext fun x => by
  --> ⊢ (ev x) ((dd k c) (lg i j)) = (ev x) ((if i = k then 2 * uu k j * (ps k c - ps j c) else 0) + if j = k then 2 * uu k i * (ps k c - ps i c) else 0)
  have h : ev x (dd k c (lg i j)) = (ev x (ww i j))⁻¹ * ev x (dd k c (ww i j)) := by
    simp [dd, ev_dv, ev_lg, fderiv.log (ev_diff _ x) (ww_pos x i j).ne']
  have h1 : dd k c 1 = 0 := by simpa using dd_cst k c 1
  have h2 : dd k c (ww i j) = 2 * ((if i = k then 1 else 0) - (if j = k then 1 else 0)) * (ps i c - ps j c) := by
    simp only [ww, map_add, map_sum, dd_mul, map_sub, dd_ps, h1, hk, sum_add_distrib]
    --> ⊢ 0 + (∑ x, ((if i = k ∧ True ∧ x = c then 1 else 0) - if j = k ∧ True ∧ x = c then 1 else 0) * (ps i x - ps j x) + ∑ x, (ps i x - ps j x) * ((if i = k ∧ True ∧ x = c then 1 else 0) - if j = k ∧ True ∧ x = c then 1 else 0)) = …
    by_cases a : i = k <;> by_cases b : j = k <;> simp [a, b] <;> ring
  have k7 : k < 7 := by have := n_six; /-> this : n ≤ 6 -/ omega
  rw [h, h2]
  --> ⊢ ((ev x) (ww i j))⁻¹ * (ev x) (2 * ((if i = k then 1 else 0) - if j = k then 1 else 0) * (ps i c - ps j c)) = …
  by_cases a : i = k <;> by_cases b : j = k <;> simp [a, b, ev_uu k7, hi, hj, map_ofNat, ww_comm i k] <;> ring
lemma dd_mono (k c e) : dd k c (mono e) =
    ∑ q ∈ range 7, cst (if k < n then -(e k q + e q k) / 2 else 0) * (mono e * uu k q) * (ps k c - ps q c) := by
  by_cases hk : k < n
  --> hk : k < n
  · have k7 : k < 7 := by have := n_six; omega
    have h : ∀ f, dd k c (sexp f) = sexp f * dd k c f := fun f => sext fun x => by
      --> f : SF;  x : Conf  ⊢ (ev x) ((dd k c) (sexp f)) = (ev x) (sexp f * (dd k c) f)
      simp [dd, ev_dv, ev_sexp, fderiv_exp (ev_diff f x)]
    rw [mono, h, ← mono]
    --> ⊢ mono e * (dd k c) (∑ i ∈ range 7, ∑ j ∈ range 7, cst (-e i j / 4) * lg i j) = …
    simp only [map_sum, dd_mul, dd_cst, zero_mul, zero_add]
    --> ⊢ mono e * ∑ x ∈ range 7, ∑ x_1 ∈ range 7, cst (-e x x_1 / 4) * (dd k c) (lg x x_1) = …
    rw [sum_congr rfl fun i hi => sum_congr rfl fun j hj => by rw [dd_lg (mem_range.1 hi) (mem_range.1 hj) hk]]
    --> ⊢ mono e * ∑ i ∈ range 7, ∑ j ∈ range 7, cst (-e i j / 4) * ((if i = k then 2 * uu k j * (ps k c - ps j c) else 0) + if j = k then 2 * uu k i * (ps k c - ps i c) else 0) = …
    simp only [mul_add (cst _), sum_add_distrib, mul_ite, mul_zero, sum_ite_irrel, sum_const_zero, sum_ite_eq', mem_range, k7, hk, if_true]
    --> ⊢ mono e * (∑ x ∈ range 7, cst (-e k x / 4) * (2 * uu k x * (ps k c - ps x c)) + ∑ x ∈ range 7, cst (-e x k / 4) * (2 * uu k x * (ps k c - ps x c))) = ∑ x ∈ range 7, cst (-(e k x + e x k) / 2) * (mono e * uu k x) * (ps k c - ps x c)
    rw [← sum_add_distrib, mul_sum]
    --> ⊢ ∑ i ∈ range 7, mono e * (cst (-e k i / 4) * (2 * uu k i * (ps k c - ps i c)) + cst (-e i k / 4) * (2 * uu k i * (ps k c - ps i c))) = …
    refine sum_congr rfl fun q _ => sext fun x => ?_
    --> q : ℕ;  x✝ : q ∈ range 7;  x : Conf
    --> ⊢ (ev x) (mono e * (cst (-e k q / 4) * (2 * uu k q * (ps k c - ps q c)) + cst (-e q k / 4) * (2 * uu k q * (ps k c - ps q c)))) = (ev x) (cst (-(e k q + e q k) / 2) * (mono e * uu k q) * (ps k c - ps q c))
    simp only [map_mul, map_add, ev_cst, map_ofNat]; /-> ⊢ (ev x) (mono e) * (-e k q / 4 * (2 * (ev x) (uu k q) * (ev x) (ps k c - ps q c)) + -e q k / 4 * (2 * (ev x) (uu k q) * (ev x) (ps k c - ps q c))) = -(e k q + e q k) / 2 * ((ev x) (mono e) * (ev x) (uu k q)) * (ev x) (ps k c - ps q c) -/ ring
  --> hk : ¬k < n
  · have : dir k c = 0 := by ext i a; /-> i : Fin NN;  a : Fin 3  ⊢ (dir k c i).ofLp a = (0 i).ofLp a -/ simp [dir, hk]
    exact sext fun x => by simp [hk, dd, ev_dv, this]
lemma act_mono (σ : Prm) {e e'} (h : ∀ i < 7, ∀ j < 7, e' (σ.p i) (σ.p j) = e i j) : act σ (mono e) = mono e' := sext fun x => by
  --> ⊢ (ev x) ((act σ) (mono e)) = (ev x) (mono e')
  have w : ∀ i j, ev (x ∘ σ.fin) (ww i j) = ev x (ww (σ.p i) (σ.p j)) := fun i j => by
    --> i j : ℕ  ⊢ (ev (x ∘ ⇑σ.fin)) (ww i j) = (ev x) (ww (σ.p i) (σ.p j))
    rw [← ev_act]; congr 1; /-> ⊢ (act σ) (ww i j) = ww (σ.p i) (σ.p j) -/ simp [ww]
  simp only [ev_act, mono, ev_sexp, map_sum, map_mul, ev_cst, ev_lg, w]; congr 1
  --> ⊢ ∑ x_1 ∈ range 7, ∑ x_2 ∈ range 7, -e x_1 x_2 / 4 * Real.log ((ev x) (ww (σ.p x_1) (σ.p x_2))) = ∑ x_1 ∈ range 7, ∑ x_2 ∈ range 7, -e' x_1 x_2 / 4 * Real.log ((ev x) (ww x_1 x_2))
  exact sum_equiv σ.p (by simp) fun i hi => sum_equiv σ.p (by simp) fun j hj => by rw [h i (mem_range.1 hi) j (mem_range.1 hj)]

attribute [irreducible] II dd dv cp act mono ps

/-! ## Finite sums and positive matrices -/

lemma sum_lt {M} [AddCommMonoid M] {m : ℕ} {f g : ℕ → M} (h : ∀ i < m, f i = g i) :
    ∑ i ∈ range m, f i = ∑ i ∈ range m, g i := sum_congr rfl fun i hi => h i (mem_range.1 hi)
lemma sum_segments {M} [AddCommMonoid M] (st : ℕ → ℕ) (F : ℕ → M) (h0 : st 0 = 0) (m : ℕ) (h : ∀ z < m, st z ≤ st (z + 1)) :
    ∑ p ∈ range (st m), F p = ∑ z ∈ range m, ∑ q ∈ range (st (z + 1) - st z), F (st z + q) := by
  induction m with
  --> h : ∀ z < 0, st z ≤ st (z + 1)
  --> ⊢ ∑ p ∈ range (st 0), F p = ∑ z ∈ range 0, ∑ q ∈ range (st (z + 1) - st z), F (st z + q)
  | zero => simp [h0]
  --> ih : (∀ z < m, st z ≤ st (z + 1)) → ∑ p ∈ range (st m), F p = ∑ z ∈ range m, ∑ q ∈ range (st (z + 1) - st z), F (st z + q)
  --> h : ∀ z < m + 1, st z ≤ st (z + 1)
  --> ⊢ ∑ p ∈ range (st (m + 1)), F p = ∑ z ∈ range (m + 1), ∑ q ∈ range (st (z + 1) - st z), F (st z + q)
  | succ m ih => rw [sum_range_succ, ← ih fun z hz => h z (by omega), ← sum_range_add, Nat.add_sub_cancel' (h m (by omega))]
lemma sum_divmod {M} [AddCommMonoid M] (a b : ℕ) (F : ℕ → ℕ → M) :
    ∑ t ∈ range (a * b), F (t / b) (t % b) = ∑ i ∈ range a, ∑ j ∈ range b, F i j := by
  rw [sum_segments (· * b) _ (by simp) a fun z _ => by simp [add_mul]]
  refine sum_lt fun i _ => ?_
  simp only [add_mul, one_mul, Nat.add_sub_cancel_left]
  refine sum_lt fun j hj => ?_
  rw [Nat.mul_add_mod_of_lt hj, add_comm, Nat.add_mul_div_right _ _ (by omega), Nat.div_eq_of_lt hj, zero_add]
lemma sum_enum {α M} [AddCommMonoid M] (S : Finset α) (m : ℕ) (dec : ℕ → α) (hc : S.card = m) (hm : ∀ r < m, dec r ∈ S)
    (hi : ∀ r < m, ∀ s < m, dec r = dec s → r = s) (F : α → M) : ∑ r ∈ range m, F (dec r) = ∑ a ∈ S, F a := by
  classical
  have inj : Set.InjOn dec (range m) := fun r hr s hs => hi r (by simpa using hr) s (by simpa using hs)
  rw [← sum_image inj]; congr 1
  --> ⊢ image dec (range m) = S
  exact eq_of_subset_of_card_le (by simpa [image_subset_iff] using hm) (by rw [card_image_of_injOn inj, hc, card_range])
lemma sum_reindex {M} [AddCommMonoid M] {m : ℕ} (p q : ℕ → ℕ) (h : ∀ i < m, p i < m ∧ q (p i) = i) (F : ℕ → M) :
    ∑ i ∈ range m, F (p i) = ∑ i ∈ range m, F i :=
  sum_enum _ m p (card_range m) (fun r hr => mem_range.2 (h r hr).1) (fun r hr s hs e => by rw [← (h r hr).2, e, (h s hs).2]) F
lemma sum_sorted {k m : ℕ} {ord key st : ℕ → ℕ} (h : st 0 = 0 ∧ st m = k ∧ (∀ z < m, st z ≤ st (z + 1)) ∧ (∀ p < k, ord p < k) ∧
    ∀ p < k - 1, key (ord p) < key (ord (p + 1)) ∨ key (ord p) = key (ord (p + 1)) ∧ ord p < ord (p + 1)) (F : ℕ → ℝ) :
    ∑ p ∈ range k, F p = ∑ z ∈ range m, ∑ q ∈ range (st (z + 1) - st z), F (ord (st z + q)) := by
  obtain ⟨h0, h1, h2, h3, h4⟩ := h
  --> h0 : st 0 = 0;  h1 : st m = k;  h2 : ∀ z < m, st z ≤ st (z + 1);  h3 : ∀ p < k, ord p < k
  --> h4 : ∀ p < k - 1, key (ord p) < key (ord (p + 1)) ∨ key (ord p) = key (ord (p + 1)) ∧ ord p < ord (p + 1)
  rw [← sum_segments st (fun p => F (ord p)) h0 m h2, h1]
  --> ⊢ ∑ p ∈ range k, F p = ∑ p ∈ range k, F (ord p)
  have mono : ∀ r s, r < s → s < k → key (ord r) < key (ord s) ∨ key (ord r) = key (ord s) ∧ ord r < ord s := fun r s hrs => by
    --> r s : ℕ;  hrs : r < s
    --> ⊢ s < k → key (ord r) < key (ord s) ∨ key (ord r) = key (ord s) ∧ ord r < ord s
    induction s, hrs using Nat.le_induction with
    --> ⊢ r.succ < k → key (ord r) < key (ord r.succ) ∨ key (ord r) = key (ord r.succ) ∧ ord r < ord r.succ
    | base => exact fun h => h4 r (by omega)
    --> hmn✝ : r.succ ≤ s;  ih : s < k → key (ord r) < key (ord s) ∨ key (ord r) = key (ord s) ∧ ord r < ord s
    --> ⊢ s + 1 < k → key (ord r) < key (ord (s + 1)) ∨ key (ord r) = key (ord (s + 1)) ∧ ord r < ord (s + 1)
    | succ s _ ih => intro h; have := ih (by omega); have := h4 s (by omega); /-> h : s + 1 < k;  this✝ : key (ord r) < key (ord s) ∨ key (ord r) = key (ord s) ∧ ord r < ord s;  this : key (ord s) < key (ord (s + 1)) ∨ key (ord s) = key (ord (s + 1)) ∧ ord s < ord (s + 1) -/ omega
  refine (sum_enum _ k ord (card_range k) (fun r hr => mem_range.2 (h3 r hr)) (fun r hr s hs e => ?_) F).symm
  --> r : ℕ;  hr : r < k;  s : ℕ;  hs : s < k;  e : ord r = ord s  ⊢ r = s
  have a := mono r s; have b := mono s r; rw [e] at a b; /-> a : r < s → s < k → key (ord s) < key (ord s) ∨ key (ord s) = key (ord s) ∧ ord s < ord s;  b : s < r → r < k → key (ord s) < key (ord s) ∨ key (ord s) = key (ord s) ∧ ord s < ord s -/ omega
lemma sum_triangle (m : ℕ) (T : ℕ → ℕ → ℝ) (h : ∀ u v, T u v = T v u) :
    ∑ u ∈ range m, ∑ v ∈ range m, T u v = ∑ u ∈ range m, ∑ v ∈ range (u + 1), (if v = u then 1 else 2) * T u v := by
  induction m with
  | zero => simp
  | succ m ih =>
    have : ∑ v ∈ range m, (if v = m then 1 else 2) * T m v = 2 * ∑ v ∈ range m, T m v := by
      rw [mul_sum]; exact sum_lt fun v hv => by simp [hv.ne]
    rw [sum_range_succ (fun u => ∑ v ∈ range (u + 1), _), ← ih]
    simp only [sum_range_succ, sum_add_distrib, this, if_true, fun u => h u m]; ring
lemma sum_pick {M} [AddCommMonoid M] {m a : ℕ} (h : a < m) (F : ℕ → M) : ∑ x ∈ range m, (if a = x then F x else 0) = F a := by
  simp [h]
lemma sum_rot3 {α β γ M} [AddCommMonoid M] (A : Finset α) (B : Finset β) (D : Finset γ) (F : α → β → γ → M) :
    ∑ a ∈ A, ∑ b ∈ B, ∑ c ∈ D, F a b c = ∑ c ∈ D, ∑ a ∈ A, ∑ b ∈ B, F a b c := by
  rw [sum_congr rfl fun a _ => sum_comm, sum_comm]
lemma sum_swap4 {α β γ δ M} [AddCommMonoid M] (A : Finset α) (B : Finset β) (D : Finset γ) (E : Finset δ) (F : α → β → γ → δ → M) :
    ∑ a ∈ A, ∑ b ∈ B, ∑ c ∈ D, ∑ e ∈ E, F a b c e = ∑ c ∈ D, ∑ e ∈ E, ∑ a ∈ A, ∑ b ∈ B, F a b c e := by
  rw [sum_rot3]; exact sum_congr rfl fun c _ => sum_rot3 _ _ _ _

def PosK {α} (S : Finset α) (X : α → α → ℝ) : Prop := ∀ y : α → ℝ, 0 ≤ ∑ p ∈ S, ∑ q ∈ S, y p * X p q * y q
lemma posK_blocks {α} (S : Finset α) (nb : ℕ) (size : ℕ → ℕ) (X : ℕ → ℕ → ℕ → ℝ) (blk ix : α → ℕ)
    (hX : ∀ b < nb, PosK (range (size b)) (X b)) (h : ∀ p ∈ S, blk p < nb ∧ ix p < size (blk p)) :
    PosK S fun p q => if blk p = blk q then X (blk p) (ix p) (ix q) else 0 := fun y => by
  --> ⊢ 0 ≤ ∑ p ∈ S, ∑ q ∈ S, y p * (fun p q => if blk p = blk q then X (blk p) (ix p) (ix q) else 0) p q * y q
  have := sum_nonneg fun b hb => hX b (mem_range.1 hb) fun i => ∑ p ∈ S, if blk p = b then if ix p = i then y p else 0 else 0
  --> this : 0 ≤ ∑ i ∈ range nb, ∑ p ∈ range (size i), ∑ q ∈ range (size i), (∑ p_1 ∈ S, if blk p_1 = i then if ix p_1 = p then y p_1 else 0 else 0) * X i p q * ∑ p ∈ S, if blk p = i then if ix p = q then y p else 0 else 0
  refine this.trans_eq ?_
  --> ⊢ (∑ i ∈ range nb, ∑ p ∈ range (size i), ∑ q ∈ range (size i), (∑ p_1 ∈ S, if blk p_1 = i then if ix p_1 = p then y p_1 else 0 else 0) * X i p q * ∑ p ∈ S, if blk p = i then if ix p = q then y p else 0 else 0) = …
  simp only [sum_mul]; simp only [mul_sum]
  --> ⊢ (∑ x ∈ range nb, ∑ x_1 ∈ range (size x), ∑ x_2 ∈ range (size x), ∑ x_3 ∈ S, ∑ i ∈ S, (if blk x_3 = x then if ix x_3 = x_1 then y x_3 else 0 else 0) * X x x_1 x_2 * if blk i = x then if ix i = x_2 then y i else 0 else 0) = ∑ x ∈ S, ∑ x_1 ∈ S, (y x * if blk x = blk x_1 then X (blk x) (ix x) (ix x_1) else 0) * y x_1
  rw [sum_congr rfl fun b _ => sum_swap4 _ _ _ _ _, ← sum_rot3]
  --> ⊢ (∑ a ∈ S, ∑ b ∈ S, ∑ c ∈ range nb, ∑ a_1 ∈ range (size c), ∑ b_1 ∈ range (size c), (if blk a = c then if ix a = a_1 then y a else 0 else 0) * X c a_1 b_1 * if blk b = c then if ix b = b_1 then y b else 0 else 0) = …
  refine sum_congr rfl fun p hp => sum_congr rfl fun q hq => ?_
  --> p : α;  hp : p ∈ S;  q : α;  hq : q ∈ S
  --> ⊢ (∑ c ∈ range nb, ∑ a ∈ range (size c), ∑ b ∈ range (size c), (if blk p = c then if ix p = a then y p else 0 else 0) * X c a b * if blk q = c then if ix q = b then y q else 0 else 0) = (y p * if blk p = blk q then X (blk p) (ix p) (ix q) else 0) * y q
  rw [sum_eq_single_of_mem (blk p) (mem_range.2 (h p hp).1) fun b _ hb => by simp [hb.symm]]
  --> ⊢ (∑ a ∈ range (size (blk p)), ∑ b ∈ range (size (blk p)), (if blk p = blk p then if ix p = a then y p else 0 else 0) * X (blk p) a b * if blk q = blk p then if ix q = b then y q else 0 else 0) = …
  by_cases e : blk q = blk p
  --> e : blk q = blk p
  · have := (h q hq).2; rw [e] at this; /-> this : ix q < size (blk p) -/ simp [e, this, (h p hp).2]
  --> e : ¬blk q = blk p
  · simp [e, Ne.symm e]

/-- The entrywise pairing of two `d` by `d` matrices. -/
def pair (d : ℕ) (A M : ℕ → ℕ → ℝ) : ℝ := ∑ x ∈ range d, ∑ y ∈ range d, A x y * M x y
lemma pair_congr {d A B M N} (h : ∀ x < d, ∀ y < d, A x y * M x y = B x y * N x y) : pair d A M = pair d B N :=
  sum_lt fun x hx => sum_lt (h x hx)
lemma pair_sum_left {α} (d) (S : Finset α) (A : α → ℕ → ℕ → ℝ) (M) : pair d (fun x y => ∑ q ∈ S, A q x y) M = ∑ q ∈ S, pair d (A q) M := by
  simp only [pair, sum_mul]; /-> ⊢ ∑ x ∈ range d, ∑ x_1 ∈ range d, ∑ i ∈ S, A i x x_1 * M x x_1 = ∑ q ∈ S, ∑ x ∈ range d, ∑ y ∈ range d, A q x y * M x y -/ exact sum_rot3 _ _ _ _
lemma pair_sum_right {α} (d) (S : Finset α) (A) (M : α → ℕ → ℕ → ℝ) : pair d A (fun x y => ∑ q ∈ S, M q x y) = ∑ q ∈ S, pair d A (M q) := by
  simp only [pair, mul_sum]; /-> ⊢ ∑ x ∈ range d, ∑ x_1 ∈ range d, ∑ i ∈ S, A x x_1 * M i x x_1 = ∑ q ∈ S, ∑ x ∈ range d, ∑ y ∈ range d, A x y * M q x y -/ exact sum_rot3 _ _ _ _
lemma pair_mul_left (d) (c : ℝ) (A M : ℕ → ℕ → ℝ) : pair d (fun x y => c * A x y) M = c * pair d A M := by simp only [pair, mul_sum, mul_assoc]
lemma pair_mul_right (d) (c : ℝ) (A M : ℕ → ℕ → ℝ) : pair d A (fun x y => c * M x y) = c * pair d A M := by simp only [pair, mul_sum, mul_left_comm]
lemma pair_add_right (d) (A M N : ℕ → ℕ → ℝ) : pair d A (fun x y => M x y + N x y) = pair d A M + pair d A N := by simp only [pair, mul_add, sum_add_distrib]
lemma pair_add_left (d) (A B M : ℕ → ℕ → ℝ) : pair d (fun x y => A x y + B x y) M = pair d A M + pair d B M := by simp only [pair, add_mul, sum_add_distrib]
lemma pair_flip (d) (A M : ℕ → ℕ → ℝ) : pair d (fun x y => A y x) M = pair d A fun x y => M y x := sum_comm

structure Bil {V} [AddCommGroup V] [Module ℝ V] (B : V → V → ℝ) : Prop where
  left : ∀ (r : ℝ) f f' g, B (r • f + f') g = r * B f g + B f' g
  right : ∀ (r : ℝ) f g g', B f (r • g + g') = r * B f g + B f g'
lemma lin_sum {V α} [AddCommGroup V] [Module ℝ V] {L : V → ℝ} (h : ∀ (r : ℝ) f g, L (r • f + g) = r * L f + L g)
    (S : Finset α) (a : α → ℝ) (f : α → V) : L (∑ p ∈ S, a p • f p) = ∑ p ∈ S, a p * L (f p) := by
  classical
  induction S using Finset.induction with
  --> ⊢ L (∑ p ∈ ∅, a p • f p) = ∑ p ∈ ∅, a p * L (f p)
  | empty => simpa using h 1 0 0
  --> p : α;  hp : p ∉ S;  ih : L (∑ p ∈ S, a p • f p) = ∑ p ∈ S, a p * L (f p)
  --> ⊢ L (∑ p ∈ insert p S, a p • f p) = ∑ p ∈ insert p S, a p * L (f p)
  | insert p S hp ih => rw [sum_insert hp, sum_insert hp, h, ih]
lemma Bil.sum_right {V α} [AddCommGroup V] [Module ℝ V] {B : V → V → ℝ} (h : Bil B) (f) (S : Finset α) (a : α → ℝ) (g : α → V) :
    B f (∑ p ∈ S, a p • g p) = ∑ p ∈ S, a p * B f (g p) := lin_sum (fun r => h.right r f) _ _ _
lemma Bil.sum {V α β} [AddCommGroup V] [Module ℝ V] {B : V → V → ℝ} (h : Bil B) (S : Finset α) (T : Finset β) (a : α → ℝ) (b : β → ℝ) (f : α → V) (g : β → V) :
    B (∑ p ∈ S, a p • f p) (∑ q ∈ T, b q • g q) = ∑ p ∈ S, ∑ q ∈ T, a p * b q * B (f p) (g q) := by
  rw [lin_sum (L := fun f => B f _) fun r f f' => h.left r f f' _]; /-> ⊢ ∑ p ∈ S, a p * B (f p) (∑ q ∈ T, b q • g q) = ∑ p ∈ S, ∑ q ∈ T, a p * b q * B (f p) (g q) -/ simp only [h.sum_right, mul_sum, mul_assoc]

/-! ## Symbols: bilinear expressions in two functions and their gradients -/

lemma hit_cast (a b i j) : (hit a b i j : ℝ) = ind a b i j := by unfold hit ind; /-> ⊢ ↑(if a = b then 0 else (if a = i ∧ b = j then 1 else 0) + if b = i ∧ a = j then 1 else 0) = if a = b then 0 else (if a = i ∧ b = j then 1 else 0) + if b = i ∧ a = j then 1 else 0 -/ split_ifs <;> norm_num
def OO (i k : ℕ) (f : SF) : SF := ∑ c, ps i c * dd k c f
def oper (i k : ℕ) (f : SF) : SF := if i < 7 then OO i k f else f
def bl (g i k j l : ℕ) (f h : SF) : SF := if g = 1 then ∑ c, dd k c f * dd l c h else oper i k f * oper j l h
def symb (e : ℕ → ℕ → ℝ) (v : ℕ → ℕ → ℕ) (g : ℕ) (f h : SF) : SF := mono e * bl g (v 0 0) (v 0 1) (v 1 0) (v 1 1) f h
lemma bl_flip (g i k j l f h) : bl g i k j l f h = bl g j l i k h f := by simp only [bl, mul_comm]
lemma act_bl (σ : Prm) (g i k j l f h) : act σ (bl g i k j l f h) = bl g (σ.p i) (σ.p k) (σ.p j) (σ.p l) (act σ f) (act σ h) := by
  simp only [bl, oper, OO, apply_ite (act σ), map_mul, map_sum, act_dd, act_ps, Prm.lt7]
lemma bil_of (R) {F : SF → SF → SF} (h1 : ∀ r f f' g, F (cst r * f + f') g = cst r * F f g + F f' g)
    (h2 : ∀ r f g g', F f (cst r * g + g') = cst r * F f g + F f g') : Bil fun f g => II R (F f g) :=
  ⟨by simp [smul_cst, h1, II_cst], by simp [smul_cst, h2, II_cst]⟩
lemma symb_bil (R e v g) : Bil fun f h => II R (symb e v g f h) := by
  apply bil_of <;> intros <;> simp only [symb, bl, oper, OO, map_add, dd_mul, dd_cst, Fin.sum_univ_three] <;> split_ifs <;> ring

def half (e : ℕ → ℕ → ℝ) (g i k j l : ℕ) (f h : SF) : SF :=
  ∑ t ∈ range 30, cst (ibc g i k j t (if k < n ∧ t / 4 < 7 then -(e k (t / 4) + e (t / 4) k) / 2 else 0)) *
    (mono (fun a b => e a b + ibup k t a b + -(ibdn g i k t a b : ℝ)) * (f * oper (ibv g i k j t) l h))
lemma sum30 (F : ℕ → SF) : ∑ t ∈ range 30, F t = ∑ q ∈ range 7, ∑ w ∈ range 4, F (4 * q + w) + F 28 + F 29 := by
  simp only [sum_range_succ, sum_range_zero, Nat.reduceMul, Nat.reduceAdd]; ring
lemma half_grad (e i k j l f h) : half e 1 i k j l f h = f * ∑ c, dd k c (mono e) * dd l c h := by
  rw [half, sum30]
  simp only [show ∀ x, ibc 1 i k j 28 x = 0 by simp [ibc], show ∀ x, ibc 1 i k j 29 x = 0 by simp [ibc], map_zero, zero_mul, add_zero]
  --> ⊢ ∑ q ∈ range 7, ∑ w ∈ range 4, cst (ibc 1 i k j (4 * q + w) (if k < n ∧ (4 * q + w) / 4 < 7 then -(e k ((4 * q + w) / 4) + e ((4 * q + w) / 4) k) / 2 else 0)) * ((mono fun a b => e a b + ↑(ibup k (4 * q + w) a b) + -↑(ibdn 1 i k (4 * q + w) a b)) * (f * oper (ibv 1 i k j (4 * q + w)) l h)) = …
  simp only [dd_mono, sum_mul]; rw [sum_comm (s := univ), mul_sum]
  --> ⊢ … = ∑ i ∈ range 7, f * ∑ x, cst (if k < n then -(e k i + e i k) / 2 else 0) * (mono e * uu k i) * (ps k x - ps i x) * (dd l x) h
  refine sum_lt fun q hq => ?_
  --> q : ℕ;  hq : q < 7
  --> ⊢ … = f * ∑ x, cst (if k < n then -(e k q + e q k) / 2 else 0) * (mono e * uu k q) * (ps k x - ps q x) * (dd l x) h
  have a : ∀ w < 4, (4 * q + w) / 4 = q ∧ (4 * q + w) % 4 = w ∧ 4 * q + w < 28 := fun w hw => by omega
  simp only [sum_range_succ, sum_range_zero, ibc, ibup, ibdn, ibv, a 0 (by omega), a 1 (by omega), a 2 (by omega), a 3 (by omega), hq, and_true]
  by_cases hk : k < n
  --> hk : k < n  ⊢ (long)
  · have k7 : k < 7 := by have := n_six; omega
    refine sext fun x => ?_
    --> x : Conf  ⊢ (long)
    simp [hk, hq, k7, sgn4, hit_cast, mono_add, uu, oper, OO, Fin.sum_univ_three]; ring
  --> hk : ¬k < n  ⊢ (long)
  · simp [hk]
lemma half_none (e) {g i} (hg : g ≠ 1) (hi : ¬ i < 7) (k j l f h) : half e g i k j l f h = 0 :=
  sum_eq_zero fun t _ => by simp only [ibc, hg, hi, if_false, not_false_eq_true, or_true, if_true, Nat.cast_zero, ite_self, map_zero, zero_mul]
lemma half_op (e) {g i} (hg : g ≠ 1) (hi : i < 7) (k j l f h) : half e g i k j l f h =
    OO i k (mono e) * (f * oper j l h) + (if i = k ∧ k < n then 3 else 0) * (mono e * (f * oper j l h))
      + (if j = k ∧ k < n then 1 else 0) * (mono e * (f * OO i l h)) := by
  rw [half, sum30]
  refine congrArg₂ _ (congrArg₂ _ ?_ ?_) ?_
  --> ⊢ ∑ q ∈ range 7, ∑ w ∈ range 4, cst (ibc g i k j (4 * q + w) (if k < n ∧ (4 * q + w) / 4 < 7 then -(e k ((4 * q + w) / 4) + e ((4 * q + w) / 4) k) / 2 else 0)) * ((mono fun a b => e a b + ↑(ibup k (4 * q + w) a b) + -↑(ibdn g i k (4 * q + w) a b)) * (f * oper (ibv g i k j (4 * q + w)) l h)) = OO i k (mono e) * (f * oper j l h)
  · simp only [OO, dd_mono, mul_sum]; rw [sum_comm (s := univ), sum_mul]
    --> ⊢ … = ∑ i_1 ∈ range 7, (∑ x, ps i x * (cst (if k < n then -(e k i_1 + e i_1 k) / 2 else 0) * (mono e * uu k i_1) * (ps k x - ps i_1 x))) * (f * oper j l h)
    refine sum_lt fun q hq => ?_
    --> q : ℕ;  hq : q < 7
    --> ⊢ … = (∑ x, ps i x * (cst (if k < n then -(e k q + e q k) / 2 else 0) * (mono e * uu k q) * (ps k x - ps q x))) * (f * oper j l h)
    have a : ∀ w < 4, (4 * q + w) / 4 = q ∧ (4 * q + w) % 4 = w ∧ 4 * q + w < 28 ∧ ¬ 4 * q + w = 29 := fun w hw => by omega
    simp only [sum_range_succ, sum_range_zero, ibc, ibup, ibdn, ibv, a 0 (by omega), a 1 (by omega), a 2 (by omega), a 3 (by omega), hq, and_true]
    by_cases hk : k < n
    --> hk : k < n  ⊢ (long)
    · have k7 : k < 7 := by have := n_six; omega
      have w : ∀ {a b}, a < 7 → b < 7 → mono (fun i j => -(2 * ind a b i j)) = ww a b := fun ha hb => by simpa using mono_ww ha hb
      refine sext fun x => ?_
      --> x : Conf  ⊢ (long)
      simp [hk, hg, hi, hq, k7, dotc, sgn4, hit_cast, mono_add, w, uu, ww, Fin.sum_univ_three]
      have p6 : ∀ c, ev x (ps 6 c) = 0 := fun c => by rw [ev_ps, dif_neg (not_lt.2 n_six)]
      simp only [p6]; ring
    --> hk : ¬k < n  ⊢ (long)
    · simp [hk]
  --> ⊢ cst (ibc g i k j 28 (if k < n ∧ 28 / 4 < 7 then -(e k (28 / 4) + e (28 / 4) k) / 2 else 0)) * ((mono fun a b => e a b + ↑(ibup k 28 a b) + -↑(ibdn g i k 28 a b)) * (f * oper (ibv g i k j 28) l h)) = …
  · simp [ibc, ibup, ibdn, ibv, hg, not_le.2 hi, apply_ite cst, map_ofNat]
  --> ⊢ cst (ibc g i k j 29 (if k < n ∧ 29 / 4 < 7 then -(e k (29 / 4) + e (29 / 4) k) / 2 else 0)) * ((mono fun a b => e a b + ↑(ibup k 29 a b) + -↑(ibdn g i k 29 a b)) * (f * oper (ibv g i k j 29) l h)) = …
  · simp [ibc, ibup, ibdn, ibv, hg, not_le.2 hi, hi, apply_ite cst, oper]
lemma OO_mul (i k f g) : OO i k (f * g) = OO i k f * g + f * OO i k g := by
  simp only [OO, dd_mul, Fin.sum_univ_three]; /-> ⊢ ps i 0 * ((dd k 0) f * g + f * (dd k 0) g) + ps i 1 * ((dd k 1) f * g + f * (dd k 1) g) + ps i 2 * ((dd k 2) f * g + f * (dd k 2) g) = (ps i 0 * (dd k 0) f + ps i 1 * (dd k 1) f + ps i 2 * (dd k 2) f) * g + f * (ps i 0 * (dd k 0) g + ps i 1 * (dd k 1) g + ps i 2 * (dd k 2) g) -/ ring
lemma II_OO {R f} (h : Supp R f) (i k) : II R (OO i k f + (if i = k ∧ k < n then 3 else 0) * f) = 0 := by
  have : II R (∑ c, dd k c (ps i c * f)) = 0 := by simp [II_dd (h.mul _)]
  rw [← this]; congr 1
  --> ⊢ OO i k f + (if i = k ∧ k < n then 3 else 0) * f = ∑ c, (dd k c) (ps i c * f)
  simp only [OO, dd_mul, dd_ps, and_true, Fin.sum_univ_three]; /-> ⊢ ps i 0 * (dd k 0) f + ps i 1 * (dd k 1) f + ps i 2 * (dd k 2) f + … = (if i = k ∧ k < n then 1 else 0) * f + ps i 0 * (dd k 0) f + ((if i = k ∧ k < n then 1 else 0) * f + ps i 1 * (dd k 1) f) + ((if i = k ∧ k < n then 1 else 0) * f + ps i 2 * (dd k 2) f) -/ split_ifs <;> ring
lemma OO_comm (i k j l h) : OO i k (OO j l h) - (if j = k ∧ k < n then 1 else 0) * OO i l h =
    OO j l (OO i k h) - (if i = l ∧ l < n then 1 else 0) * OO j k h := by
  have d : ∀ k c i a, dd k c (ps i a) = (if i = k ∧ k < n then 1 else 0) * if a = c then 1 else 0 := fun k c i a => by
    --> c a : Fin 3  ⊢ (dd k c) (ps i a) = (if i = k ∧ k < n then 1 else 0) * if a = c then 1 else 0
    rw [dd_ps]; /-> ⊢ (if i = k ∧ k < n ∧ a = c then 1 else 0) = (if i = k ∧ k < n then 1 else 0) * if a = c then 1 else 0 -/ by_cases h : a = c <;> simp [h]
  have e : ∀ i k j l, OO i k (OO j l h) - (if j = k ∧ k < n then 1 else 0) * OO i l h = ∑ a, ∑ b, ps i a * ps j b * dd k a (dd l b h) := by
    intro i k j l
    simp only [OO, map_add, dd_mul, d, Fin.sum_univ_three, Fin.reduceEq, if_true, if_false]; ring
  rw [e, e, sum_comm]; /-> ⊢ ∑ y, ∑ x, ps i x * ps j y * (dd k x) ((dd l y) h) = ∑ a, ∑ b, ps j a * ps i b * (dd l a) ((dd k b) h) -/ exact sum_congr rfl fun a _ => sum_congr rfl fun b _ => by rw [dd_comm]; /-> a : Fin 3;  x✝¹ : a ∈ univ;  b : Fin 3;  x✝ : b ∈ univ  ⊢ ps i b * ps j a * (dd l a) ((dd k b) h) = ps j a * ps i b * (dd l a) ((dd k b) h) -/ ring
lemma II_half {R f} (hf : Supp R f) (e) {g i} (hg : g ≠ 1) (hi : i < 7) (k j l h) :
    II R (mono e * (OO i k f * oper j l h)) + II R (half e g i k j l f h) +
      II R (mono e * (f * (OO i k (oper j l h) - (if j = k ∧ k < n then 1 else 0) * OO i l h))) = 0 := by
  rw [← II_OO ((hf.mul' (oper j l h)).mul (mono e)) i k, ← map_add, ← map_add, half_op e hg hi]; congr 1
  --> ⊢ mono e * (OO i k f * oper j l h) + (OO i k (mono e) * (f * oper j l h) + (if i = k ∧ k < n then 3 else 0) * (mono e * (f * oper j l h)) + (if j = k ∧ k < n then 1 else 0) * (mono e * (f * OO i l h))) + mono e * … = OO i k (mono e * (f * oper j l h)) + (if i = k ∧ k < n then 3 else 0) * (mono e * (f * oper j l h))
  simp only [OO_mul]; /-> ⊢ … = OO i k (mono e) * (f * oper j l h) + mono e * (OO i k f * oper j l h + f * OO i k (oper j l h)) + … -/ ring
lemma II_half_grad {R f} (hf : Supp R f) (e i k j l h) :
    II R (mono e * ∑ c, dd k c f * dd l c h) + II R (half e 1 i k j l f h) + II R (mono e * f * ∑ c, dd k c (dd l c h)) = 0 := by
  have : II R (∑ c, dd k c (mono e * dd l c h * f)) = 0 := by simp [II_dd (hf.mul _)]
  rw [← this, ← map_add, ← map_add, half_grad]; congr 1
  --> ⊢ mono e * ∑ c, (dd k c) f * (dd l c) h + f * ∑ c, (dd k c) (mono e) * (dd l c) h + mono e * f * ∑ c, (dd k c) ((dd l c) h) = ∑ c, (dd k c) (mono e * (dd l c) h * f)
  simp only [dd_mul, Fin.sum_univ_three]; ring
theorem by_parts {R f} (hf : Supp R f) (e g i k j l h) (s : ℝ) (hs : s = if g = 1 ∨ nterm i = nterm j then -1 else 1) :
    II R (mono e * bl g i k j l f h) + s * II R (mono e * bl g i k j l h f) +
      (II R (half e g i k j l f h) + s * II R (half e g j l i k f h)) = 0 := by
  rw [bl_flip g i k j l h f]
  --> ⊢ (II R) (mono e * bl g i k j l f h) + s * (II R) (mono e * bl g j l i k f h) + … = 0
  have no : ∀ {j}, ¬ j < 7 → ∀ k, ¬ (j = k ∧ k < n) := fun _ _ => by have := n_six; /-> x✝¹ : ¬j✝ < 7;  this : n ≤ 6  ⊢ ¬(j✝ = x✝ ∧ x✝ < n) -/ omega
  by_cases hg : g = 1
  --> hg : g = 1
  · have a := II_half_grad hf e i k j l h; have b := II_half_grad hf e j l i k h
    --> a : (II R) (mono e * ∑ c, (dd k c) f * (dd l c) h) + (II R) (half e 1 i k j l f h) + (II R) (mono e * f * ∑ c, (dd k c) ((dd l c) h)) = 0
    --> b : (II R) (mono e * ∑ c, (dd l c) f * (dd k c) h) + (II R) (half e 1 j l i k f h) + (II R) (mono e * f * ∑ c, (dd l c) ((dd k c) h)) = 0
    rw [sum_congr rfl fun c _ => dd_comm l c k c h] at b
    --> b : … + (II R) (mono e * f * ∑ c, (dd k c) ((dd l c) h)) = 0
    simp only [hs, hg, bl, true_or, if_true]; /-> ⊢ (II R) (mono e * ∑ c, (dd k c) f * (dd l c) h) + -1 * (II R) (mono e * ∑ c, (dd l c) f * (dd k c) h) + ((II R) (half e 1 i k j l f h) + -1 * (II R) (half e 1 j l i k f h)) = 0 -/ linarith
  --> hg : ¬g = 1
  by_cases hi : i < 7 <;> by_cases hj : j < 7 <;>
    simp only [hs, hg, bl, oper, nterm, hi, hj, if_true, if_false, false_or, Nat.reduceEqDiff]
  --> hi : i < 7;  hj : j < 7
  --> ⊢ (II R) (mono e * (OO i k f * OO j l h)) + -1 * (II R) (mono e * (OO j l f * OO i k h)) + ((II R) (half e g i k j l f h) + -1 * (II R) (half e g j l i k f h)) = 0
  · have a := II_half hf e hg hi k j l h; have b := II_half hf e hg hj l i k h
    --> a : (II R) (mono e * (OO i k f * oper j l h)) + (II R) (half e g i k j l f h) + (II R) (mono e * (f * (OO i k (oper j l h) - (if j = k ∧ k < n then 1 else 0) * OO i l h))) = 0
    --> b : (II R) (mono e * (OO j l f * oper i k h)) + (II R) (half e g j l i k f h) + (II R) (mono e * (f * (OO j l (oper i k h) - (if i = l ∧ l < n then 1 else 0) * OO j k h))) = 0
    simp only [oper, hi, hj, if_true] at a b; rw [OO_comm] at b; /-> a : (II R) (mono e * (OO i k f * OO j l h)) + (II R) (half e g i k j l f h) + (II R) (mono e * (f * (OO i k (OO j l h) - …))) = 0;  b : (II R) (mono e * (OO j l f * OO i k h)) + (II R) (half e g j l i k f h) + (II R) (mono e * (f * (OO i k (OO j l h) - (if j = k ∧ k < n then 1 else 0) * OO i l h))) = 0 -/ linarith
  --> hi : i < 7;  hj : ¬j < 7
  --> ⊢ (II R) (mono e * (OO i k f * h)) + 1 * (II R) (mono e * (f * OO i k h)) + ((II R) (half e g i k j l f h) + 1 * (II R) (half e g j l i k f h)) = 0
  · have a := II_half hf e hg hi k j l h
    --> a : (II R) (mono e * (OO i k f * oper j l h)) + (II R) (half e g i k j l f h) + (II R) (mono e * (f * (OO i k (oper j l h) - (if j = k ∧ k < n then 1 else 0) * OO i l h))) = 0
    simp only [oper, hj, no hj, if_false, zero_mul, sub_zero] at a; rw [half_none e hg hj, map_zero]; /-> a : (II R) (mono e * (OO i k f * h)) + (II R) (half e g i k j l f h) + (II R) (mono e * (f * OO i k h)) = 0  ⊢ … + ((II R) (half e g i k j l f h) + 1 * 0) = 0 -/ linarith
  --> hi : ¬i < 7;  hj : j < 7
  --> ⊢ (II R) (mono e * (f * OO j l h)) + 1 * (II R) (mono e * (OO j l f * h)) + ((II R) (half e g i k j l f h) + 1 * (II R) (half e g j l i k f h)) = 0
  · have a := II_half hf e hg hj l i k h
    --> a : (II R) (mono e * (OO j l f * oper i k h)) + (II R) (half e g j l i k f h) + (II R) (mono e * (f * (OO j l (oper i k h) - (if i = l ∧ l < n then 1 else 0) * OO j k h))) = 0
    simp only [oper, hi, no hi, if_false, zero_mul, sub_zero] at a; rw [half_none e hg hi, map_zero]; /-> a : (II R) (mono e * (OO j l f * h)) + (II R) (half e g j l i k f h) + (II R) (mono e * (f * OO j l h)) = 0  ⊢ … + (0 + 1 * (II R) (half e g j l i k f h)) = 0 -/ linarith
  --> hi : ¬i < 7;  hj : ¬j < 7
  --> ⊢ (II R) (mono e * (f * h)) + -1 * (II R) (mono e * (f * h)) + ((II R) (half e g i k j l f h) + -1 * (II R) (half e g j l i k f h)) = 0
  · simp [half_none e hg hi, half_none e hg hj]

/-! ## Products of dot products -/

def vect (a b : ℕ) (c : Fin 3) : SF := if a < 7 then ps a c - ps b c else if c = 0 then 1 else 0
def dotp (a b i j : ℕ) : SF := ∑ c, vect a b c * vect i j c
def gr (k l : ℕ) (c : Fin 3) (f : SF) : SF := dd k c f - dd l c f
def opr (a b k l : ℕ) (f : SF) : SF := if a < 7 then ∑ c, vect a b c * gr k l c f else f
def sides (v : ℕ → ℕ → ℕ) (g : ℕ) (f h : SF) : SF := if g = 1 then ∑ c, gr (v 5 0) (v 5 1) c f * gr (v 7 0) (v 7 1) c h
  else opr (v 4 0) (v 4 1) (v 5 0) (v 5 1) f * opr (v 6 0) (v 6 1) (v 7 0) (v 7 1) h
def raw (e v : ℕ → ℕ → ℕ) (g : ℕ) (f h : SF) : SF :=
  mono (fun i j => e i j) * (sides v g f h * (dotp (v 2 0) (v 2 1) (v 3 0) (v 3 1) * dotp (v 0 0) (v 0 1) (v 1 0) (v 1 1)))
lemma dotp_expand (a b : ℕ → ℕ) (ha : a 1 < 7 ∨ ¬ a 0 < 7) (hb : b 1 < 7 ∨ ¬ b 0 < 7) (h : nterm (a 0) = nterm (b 0)) :
    dotp (a 0) (a 1) (b 0) (b 1) = ∑ t ∈ range (nterm (a 0)), cst (dotc (a 0) t) * mono fun i j => -2 * ind (a (t / 2)) (b (t % 2)) i j := by
  by_cases p : a 0 < 7 <;> by_cases q : b 0 < 7 <;> simp only [nterm, p, q, if_true, if_false, Nat.reduceEqDiff, not_true, or_false] at h ha hb ⊢
  --> p : a 0 < 7;  q : b 0 < 7;  h : True;  ha : a 1 < 7;  hb : b 1 < 7
  --> ⊢ dotp (a 0) (a 1) (b 0) (b 1) = ∑ x ∈ range 4, cst (dotc (a 0) x) * mono fun i j => -2 * ind (a (x / 2)) (b (x % 2)) i j
  · simp only [sum_range_succ, Nat.reduceDiv, Nat.reduceMod, mono_ww, p, q, ha, hb]
    --> ⊢ dotp (a 0) (a 1) (b 0) (b 1) = (∑ x ∈ range 0, …) + cst (dotc (a 0) 0) * ww (a 0) (b 0) + cst (dotc (a 0) 1) * ww (a 0) (b 1) + cst (dotc (a 0) 2) * ww (a 1) (b 0) + cst (dotc (a 0) 3) * ww (a 1) (b 1)
    refine sext fun x => ?_
    --> x : Conf  ⊢ (ev x) (dotp (a 0) (a 1) (b 0) (b 1)) = (ev x) (… + cst (dotc (a 0) 3) * ww (a 1) (b 1))
    simp [dotp, vect, dotc, sgn4, p, q, ww, Fin.sum_univ_three]; ring
  --> p : ¬a 0 < 7;  q : ¬b 0 < 7;  h : True;  ha : a 1 < 7 ∨ ¬False;  hb : b 1 < 7 ∨ ¬False
  --> ⊢ dotp (a 0) (a 1) (b 0) (b 1) = ∑ x ∈ range 1, cst (dotc (a 0) x) * mono fun i j => -2 * ind (a (x / 2)) (b (x % 2)) i j
  · have : mono (fun i j => -2 * ind (a 0) (b 0) i j) = 1 := by
      rw [← mono_zero]; /-> ⊢ (mono fun i j => -2 * ind (a 0) (b 0) i j) = mono fun x x_1 => 0 -/ exact mono_congr fun i hi j hj => by simp [ind, show a 0 ≠ i by omega, show a 0 ≠ j by omega]
    simp only [sum_range_one, Nat.reduceDiv, Nat.reduceMod, this]
    --> ⊢ dotp (a 0) (a 1) (b 0) (b 1) = cst (dotc (a 0) 0) * 1
    simp [dotp, vect, dotc, p, q]
lemma sides_expand (v : ℕ → ℕ → ℕ) (g f h) (ha : v 4 1 < 7 ∨ ¬ v 4 0 < 7) (hb : v 6 1 < 7 ∨ ¬ v 6 0 < 7) : sides v g f h =
    ∑ t ∈ range (if g = 1 then 2 else nterm (v 6 0)), ∑ s ∈ range (if g = 1 then 2 else nterm (v 4 0)),
      cst (sgn4 s) * cst (sgn4 t) * bl g (v 4 (s / 2)) (v 5 (s % 2)) (v 6 (t / 2)) (v 7 (t % 2)) f h := by
  by_cases hg : g = 1
  --> hg : g = 1
  · simp [sides, hg, sum_range_succ, sgn4, bl, gr, Fin.sum_univ_three]; ring
  --> hg : ¬g = 1
  by_cases p : v 4 0 < 7 <;> by_cases q : v 6 0 < 7 <;> simp only [p, q, not_true, or_false] at ha hb <;>
    simp [sides, hg, nterm, p, q, ha, hb, sum_range_succ, sgn4, bl, gr, opr, oper, OO, vect, Fin.sum_univ_three] <;> ring
lemma sum_four {M} [AddCommMonoid M] (a b c d : ℕ) (F : ℕ → ℕ → ℕ → ℕ → M) : ∑ t ∈ range (a * b * c * d), F (t / d / c / b) (t / d / c % b) (t / d % c) (t % d) =
    ∑ i ∈ range a, ∑ j ∈ range b, ∑ k ∈ range c, ∑ l ∈ range d, F i j k l := by
  rw [sum_divmod _ d fun t l => F (t / c / b) (t / c % b) (t % c) l, sum_divmod _ c fun t k => ∑ l ∈ range d, F (t / b) (t % b) k l,
    sum_divmod _ b fun i j => ∑ k ∈ range c, ∑ l ∈ range d, F i j k l]

def JJ (f h : SF) : SF := f * h + 4 * ∑ k ∈ range n, ∑ c, dd k c f * dd k c h
lemma ev_JJ (x f) : ev x (JJ f f) = ev x f ^ 2 + 4 * ∑ k ∈ range n, ∑ c, ev x (dd k c f) ^ 2 := by simp [JJ, sq, map_ofNat]
lemma JJ_nonneg (x f) : 0 ≤ ev x (JJ f f) := by rw [ev_JJ]; /-> ⊢ 0 ≤ (ev x) f ^ 2 + 4 * ∑ k ∈ range n, ∑ c, (ev x) ((dd k c) f) ^ 2 -/ positivity
lemma JJ_comm (f h) : JJ f h = JJ h f := by simp only [JJ, mul_comm]
lemma JJ_bil (R) : Bil fun f h => II R (JJ f h) := by
  have : ∀ r f f' g, JJ (cst r * f + f') g = cst r * JJ f g + JJ f' g := by
    intros; simp only [JJ, map_add, dd_mul, dd_cst, zero_mul, zero_add, add_mul, sum_add_distrib, mul_assoc, ← mul_sum]; /-> f✝ f'✝ g✝ : SF  ⊢ cst r✝ * (f✝ * g✝) + f'✝ * g✝ + 4 * (cst r✝ * ∑ i ∈ range n, ∑ i_1, (dd i i_1) f✝ * (dd i i_1) g✝ + ∑ x ∈ range n, ∑ x_1, (dd x x_1) f'✝ * (dd x x_1) g✝) = cst r✝ * (f✝ * g✝ + 4 * ∑ k ∈ range n, ∑ c, (dd k c) f✝ * (dd k c) g✝) + (f'✝ * g✝ + 4 * ∑ x ∈ range n, ∑ x_1, (dd x x_1) f'✝ * (dd x x_1) g✝) -/ ring
  exact bil_of R this fun r f g g' => by simp only [JJ_comm f, this]
lemma raw_bound {e v : ℕ → ℕ → ℕ} (hv : ∀ s < 8, v s 1 < 7 ∨ ¬ v s 0 < 7)
    (he : ∀ i < 7, ∀ j < 7, hit (v 0 0) (v 0 1) i j + hit (v 1 0) (v 1 1) i j + hit (v 2 0) (v 2 1) i j + hit (v 3 0) (v 3 1) i j
      + hit (v 4 0) (v 4 1) i j + hit (v 6 0) (v 6 1) i j ≤ e i j) (g f h x) :
    |ev x (raw e v g f h)| ≤ (ev x (JJ f f) + ev x (JJ h h)) / 2 := by
  let w (s : ℕ) := ev x (mono fun i j => -2 * ind (v s 0) (v s 1) i j)
  have w0 : ∀ s, 0 < w s := fun s => mono_pos _ _
  have hw : ∀ s < 8, 1 ≤ w s ∧ ∑ c, ev x (vect (v s 0) (v s 1) c) ^ 2 ≤ w s := fun s hs => by
    --> s : ℕ;  hs : s < 8  ⊢ 1 ≤ w s ∧ ∑ c, (ev x) (vect (v s 0) (v s 1) c) ^ 2 ≤ w s
    by_cases p : v s 0 < 7
    --> p : v s 0 < 7
    · simp only [w, mono_ww p ((hv s hs).resolve_right (not_not.2 p))]
      --> ⊢ 1 ≤ (ev x) (ww (v s 0) (v s 1)) ∧ ∑ c, (ev x) (vect (v s 0) (v s 1) c) ^ 2 ≤ (ev x) (ww (v s 0) (v s 1))
      exact ⟨ww_one _ _ _, by simp [vect, p, ww, sq]⟩
    --> p : ¬v s 0 < 7
    · have : mono (fun i j => -2 * ind (v s 0) (v s 1) i j) = 1 := by
        rw [← mono_zero]; /-> ⊢ (mono fun i j => -2 * ind (v s 0) (v s 1) i j) = mono fun x x_1 => 0 -/ exact mono_congr fun i hi j hj => by simp [ind, show v s 0 ≠ i by omega, show v s 0 ≠ j by omega]
      simp only [w, this]; /-> ⊢ 1 ≤ (ev x) 1 ∧ ∑ c, (ev x) (vect (v s 0) (v s 1) c) ^ 2 ≤ (ev x) 1 -/ simp [vect, p, Fin.sum_univ_three]
  have cs : ∀ (A B : Fin 3 → SF) (a b : ℝ), ∑ c, ev x (A c) ^ 2 ≤ a → ∑ c, ev x (B c) ^ 2 ≤ b → ev x (∑ c, A c * B c) ^ 2 ≤ a * b := by
    intro A B a b ha hb
    --> A B : Fin 3 → SF;  a b : ℝ;  ha : ∑ c, (ev x) (A c) ^ 2 ≤ a;  hb : ∑ c, (ev x) (B c) ^ 2 ≤ b
    simp only [map_sum, map_mul]
    --> ⊢ (∑ x_1, (ev x) (A x_1) * (ev x) (B x_1)) ^ 2 ≤ a * b
    exact (sum_mul_sq_le_sq_mul_sq _ _ _).trans (mul_le_mul ha hb (by positivity) (le_trans (by positivity) ha))
  have hd : ∀ k f, ∑ c, ev x (dd k c f) ^ 2 ≤ ∑ k ∈ range n, ∑ c, ev x (dd k c f) ^ 2 := fun k f => by
    --> k : ℕ  ⊢ ∑ c, (ev x) ((dd k c) f) ^ 2 ≤ ∑ k ∈ range n, ∑ c, (ev x) ((dd k c) f) ^ 2
    by_cases hk : k < n
    --> hk : k < n
    · exact single_le_sum (f := fun k => ∑ c, ev x (dd k c f) ^ 2) (fun _ _ => by positivity) (mem_range.2 hk)
    --> hk : ¬k < n
    · have : ∀ c, dir k c = 0 := fun c => by ext i a; /-> c : Fin 3;  i : Fin NN;  a : Fin 3  ⊢ (dir k c i).ofLp a = (0 i).ofLp a -/ simp [dir, hk]
      exact le_trans (b := 0) (by simp [dd, ev_dv, this]) (by positivity)
  have hg : ∀ k l f, ∑ c, ev x (gr k l c f) ^ 2 ≤ ev x (JJ f f) := fun k l f => by
    --> k l : ℕ  ⊢ ∑ c, (ev x) (gr k l c f) ^ 2 ≤ (ev x) (JJ f f)
    have : ∑ c, ev x (gr k l c f) ^ 2 ≤ ∑ c, (2 * ev x (dd k c f) ^ 2 + 2 * ev x (dd l c f) ^ 2) :=
      sum_le_sum fun c _ => by rw [gr, map_sub]; /-> c : Fin 3;  x✝ : c ∈ univ  ⊢ ((ev x) ((dd k c) f) - (ev x) ((dd l c) f)) ^ 2 ≤ 2 * (ev x) ((dd k c) f) ^ 2 + 2 * (ev x) ((dd l c) f) ^ 2 -/ nlinarith [sq_nonneg (ev x (dd k c f) + ev x (dd l c f))]
    rw [sum_add_distrib, ← mul_sum, ← mul_sum] at this
    --> this : ∑ c, (ev x) (gr k l c f) ^ 2 ≤ 2 * ∑ i, (ev x) ((dd k i) f) ^ 2 + 2 * ∑ i, (ev x) ((dd l i) f) ^ 2
    rw [ev_JJ]; /-> ⊢ ∑ c, (ev x) (gr k l c f) ^ 2 ≤ (ev x) f ^ 2 + 4 * ∑ k ∈ range n, ∑ c, (ev x) ((dd k c) f) ^ 2 -/ linarith [hd k f, hd l f, sq_nonneg (ev x f)]
  have up : ∀ s < 8, ∀ f, ev x (JJ f f) ≤ w s * ev x (JJ f f) := fun s hs f => le_mul_of_one_le_left (JJ_nonneg x f) (hw s hs).1
  have ho : ∀ s < 8, ∀ k l f, ev x (opr (v s 0) (v s 1) k l f) ^ 2 ≤ w s * ev x (JJ f f) := fun s hs k l f => by
    --> s : ℕ;  hs : s < 8;  k l : ℕ  ⊢ (ev x) (opr (v s 0) (v s 1) k l f) ^ 2 ≤ w s * (ev x) (JJ f f)
    unfold opr; split_ifs
    --> h✝ : v s 0 < 7  ⊢ (ev x) (∑ c, vect (v s 0) (v s 1) c * gr k l c f) ^ 2 ≤ w s * (ev x) (JJ f f)
    · exact cs _ _ _ _ (hw s hs).2 (hg k l f)
    --> h✝ : ¬v s 0 < 7  ⊢ (ev x) f ^ 2 ≤ w s * (ev x) (JJ f f)
    · exact le_trans (by rw [ev_JJ, le_add_iff_nonneg_right]; positivity) (up s hs f)
  have hs : ev x (sides v g f h) ^ 2 ≤ (w 4 * ev x (JJ f f)) * (w 6 * ev x (JJ h h)) := by
    unfold sides; split_ifs
    --> h✝ : g = 1  ⊢ (ev x) (∑ c, gr (v 5 0) (v 5 1) c f * gr (v 7 0) (v 7 1) c h) ^ 2 ≤ …
    · exact cs _ _ _ _ ((hg _ _ f).trans (up 4 (by omega) f)) ((hg _ _ h).trans (up 6 (by omega) h))
    --> h✝ : ¬g = 1
    --> ⊢ (ev x) (opr (v 4 0) (v 4 1) (v 5 0) (v 5 1) f * opr (v 6 0) (v 6 1) (v 7 0) (v 7 1) h) ^ 2 ≤ …
    · rw [map_mul, mul_pow]; /-> ⊢ (ev x) (opr (v 4 0) (v 4 1) (v 5 0) (v 5 1) f) ^ 2 * (ev x) (opr (v 6 0) (v 6 1) (v 7 0) (v 7 1) h) ^ 2 ≤ … -/ exact mul_le_mul (ho 4 (by omega) _ _ f) (ho 6 (by omega) _ _ h) (sq_nonneg _) (mul_nonneg (w0 4).le (JJ_nonneg x f))
  have d1 := cs _ _ _ _ (hw 0 (by omega)).2 (hw 1 (by omega)).2
  --> d1 : (ev x) (∑ c, vect (v 0 0) (v 0 1) c * vect (v 1 0) (v 1 1) c) ^ 2 ≤ w 0 * w 1
  have d2 := cs _ _ _ _ (hw 2 (by omega)).2 (hw 3 (by omega)).2
  --> d2 : (ev x) (∑ c, vect (v 2 0) (v 2 1) c * vect (v 3 0) (v 3 1) c) ^ 2 ≤ w 2 * w 3
  have m : ev x (mono fun i j => e i j) ^ 2 * w 0 * w 1 * w 2 * w 3 * w 4 * w 6 ≤ 1 := by
    simp only [w, sq, ← map_mul, ← mono_add]
    --> ⊢ (ev x) (mono fun i j => ↑(e i j) + ↑(e i j) + -2 * ind (v 0 0) (v 0 1) i j + -2 * ind (v 1 0) (v 1 1) i j + -2 * ind (v 2 0) (v 2 1) i j + -2 * ind (v 3 0) (v 3 1) i j + -2 * ind (v 4 0) (v 4 1) i j + -2 * ind (v 6 0) (v 6 1) i j) ≤ 1
    refine mono_le (fun i hi j hj => ?_) x
    --> i : ℕ;  hi : i < 7;  j : ℕ;  hj : j < 7
    --> ⊢ 0 ≤ ↑(e i j) + ↑(e i j) + -2 * ind (v 0 0) (v 0 1) i j + -2 * ind (v 1 0) (v 1 1) i j + -2 * ind (v 2 0) (v 2 1) i j + -2 * ind (v 3 0) (v 3 1) i j + -2 * ind (v 4 0) (v 4 1) i j + -2 * ind (v 6 0) (v 6 1) i j
    have := (Nat.cast_le (α := ℝ)).2 (he i hi j hj)
    --> this : ↑(hit (v 0 0) (v 0 1) i j + hit (v 1 0) (v 1 1) i j + hit (v 2 0) (v 2 1) i j + hit (v 3 0) (v 3 1) i j + hit (v 4 0) (v 4 1) i j + hit (v 6 0) (v 6 1) i j) ≤ ↑(e i j)
    simp only [Nat.cast_add, hit_cast] at this; /-> this : ind (v 0 0) (v 0 1) i j + ind (v 1 0) (v 1 1) i j + ind (v 2 0) (v 2 1) i j + ind (v 3 0) (v 3 1) i j + ind (v 4 0) (v 4 1) i j + ind (v 6 0) (v 6 1) i j ≤ ↑(e i j) -/ linarith
  have jf := JJ_nonneg x f; have jh := JJ_nonneg x h
  --> jf : 0 ≤ (ev x) (JJ f f);  jh : 0 ≤ (ev x) (JJ h h)
  have := w0 2; have := w0 3; have := w0 4; have := w0 6
  --> this✝² : 0 < w 2;  this✝¹ : 0 < w 3;  this✝ : 0 < w 4;  this : 0 < w 6
  refine abs_le_of_sq_le_sq ?_ (by positivity)
  --> ⊢ (ev x) (raw e v g f h) ^ 2 ≤ (((ev x) (JJ f f) + (ev x) (JJ h h)) / 2) ^ 2
  calc _ ≤ ev x (mono fun i j => e i j) ^ 2 * ((w 4 * ev x (JJ f f)) * (w 6 * ev x (JJ h h)) * ((w 2 * w 3) * (w 0 * w 1))) := by
        simp only [raw, dotp, map_mul, mul_pow]; /-> ⊢ … * ((ev x) (sides v g f h) ^ 2 * ((ev x) (∑ c, vect (v 2 0) (v 2 1) c * vect (v 3 0) (v 3 1) c) ^ 2 * (ev x) (∑ c, vect (v 0 0) (v 0 1) c * vect (v 1 0) (v 1 1) c) ^ 2)) ≤ (ev x) (mono fun i j => ↑(e i j)) ^ 2 * … -/ gcongr
    _ ≤ ev x (JJ f f) * ev x (JJ h h) := by linarith [mul_le_mul_of_nonneg_left m (mul_nonneg jf jh)]
    _ ≤ _ := by linarith [sq_nonneg (ev x (JJ f f) - ev x (JJ h h))]

/-! ## Atoms: tensor-valued first-order operators -/

abbrev Ten := Fin 3 → Fin 3 → SF
def ten (e v : ℕ → ℕ → ℕ) (g : ℕ) (f : SF) : Ten := fun a b => mono (fun i j => e i j) * vect (v 0 0) (v 0 1) a *
  if g = 1 then gr (v 3 0) (v 3 1) b f else vect (v 1 0) (v 1 1) b * opr (v 2 0) (v 2 1) (v 3 0) (v 3 1) f
def con (w : ℕ) (T U : Ten) : SF := ∑ a, ∑ b, if w = 0 then T a b * U a b else if w = 1 then T a b * U b a else T a a * U b b
def Bf (R : ℝ) (κ : ℕ → ℝ) (T U : Ten) : ℝ := ∑ w ∈ range 3, κ w * II R (con w T U)
def actT (σ : Prm) (T : Ten) : Ten := fun a b => act σ (T a b)
lemma con_comm (w T U) : con w T U = con w U T := by simp only [con, Fin.sum_univ_three]; split_ifs <;> ring
lemma Bf_comm (R κ T U) : Bf R κ T U = Bf R κ U T := by simp only [Bf, con_comm _ T]
lemma Bf_bil (R κ) : Bil (Bf R κ) := by
  have h : ∀ w (r : ℝ) T T' U, con w (r • T + T') U = cst r * con w T U + con w T' U := by
    intros; simp only [con, Fin.sum_univ_three, Pi.add_apply, Pi.smul_apply, smul_cst]; /-> w✝ : ℕ;  T✝ T'✝ U✝ : Ten  ⊢ (long) -/ split_ifs <;> ring
  have : ∀ (r : ℝ) T T' U, Bf R κ (r • T + T') U = r * Bf R κ T U + Bf R κ T' U := by
    intros; simp only [Bf, h, map_add, II_cst, sum_range_succ, sum_range_zero]; /-> T✝ T'✝ U✝ : Ten  ⊢ 0 + κ 0 * (r✝ * (II R) (con 0 T✝ U✝) + (II R) (con 0 T'✝ U✝)) + κ 1 * (r✝ * (II R) (con 1 T✝ U✝) + (II R) (con 1 T'✝ U✝)) + κ 2 * (r✝ * (II R) (con 2 T✝ U✝) + (II R) (con 2 T'✝ U✝)) = r✝ * (0 + κ 0 * (II R) (con 0 T✝ U✝) + κ 1 * (II R) (con 1 T✝ U✝) + κ 2 * (II R) (con 2 T✝ U✝)) + (0 + κ 0 * (II R) (con 0 T'✝ U✝) + κ 1 * (II R) (con 1 T'✝ U✝) + κ 2 * (II R) (con 2 T'✝ U✝)) -/ ring
  exact ⟨this, fun r T U U' => by simp only [Bf_comm R κ T, this]⟩
lemma Bf_act (R κ σ T U) : Bf R κ (actT σ T) (actT σ U) = Bf R κ T U := sum_congr rfl fun w _ => by
  --> ⊢ κ w * (II R) (con w (actT σ T) (actT σ U)) = κ w * (II R) (con w T U)
  rw [← II_act R σ (con w T U)]; /-> ⊢ κ w * (II R) (con w (actT σ T) (actT σ U)) = κ w * (II R) ((act σ) (con w T U)) -/ simp only [con, map_sum (act σ), apply_ite (act σ), map_mul, actT]
lemma ten_lin (e v g) (r : ℝ) (f h) : ten e v g (r • f + h) = r • ten e v g f + ten e v g h := by
  funext a b
  --> a b : Fin 3  ⊢ ten e v g (r • f + h) a b = (r • ten e v g f + ten e v g h) a b
  simp only [ten, Pi.add_apply, Pi.smul_apply, smul_cst, opr, gr, map_add, dd_mul, dd_cst, Fin.sum_univ_three]; split_ifs <;> ring
lemma act_ten (σ : Prm) {e v e' v' : ℕ → ℕ → ℕ} (he : ∀ i < 7, ∀ j < 7, e' (σ.p i) (σ.p j) = e i j) (hv : ∀ s < 4, ∀ t < 2, v' s t = σ.p (v s t)) (g f) :
    actT σ (ten e v g f) = ten e' v' g (act σ f) := by
  have m : act σ (mono fun i j => e i j) = mono fun i j => e' i j := act_mono σ fun i hi j hj => by rw [he i hi j hj]
  funext a b
  --> a b : Fin 3  ⊢ actT σ (ten e v g f) a b = ten e' v' g ((act σ) f) a b
  simp (disch := omega) only [actT, ten, hv, vect, opr, gr, apply_ite (act σ), map_mul, map_sub, map_sum, map_one, map_zero, m, act_ps, act_dd, Prm.lt7]
lemma con_ten (ea va eb vb : ℕ → ℕ → ℕ) (ga gb w : ℕ) (v : ℕ → ℕ → ℕ)
    (hv : ∀ s e, v s e =
      let p := if w = 0 then vb 1 e else if w = 1 then vb 0 e else va 0 e
      let q := if w = 0 then va 1 e else if w = 1 then va 0 e else vb 0 e
      if s = 0 then (if w = 0 then va 0 e else if ga = 1 then 7 else p) else if s = 1 then (if w = 0 then vb 0 e else if ga = 1 then 7 else va 1 e)
      else if s < 4 then (if gb = 1 ∨ w = 0 ∧ ga = 1 then 7 else if s = 2 then q else vb 1 e) else if s = 4 then (if ga = 1 then p else va 2 e)
      else if s = 5 then va 3 e else if s = 6 then (if gb = 1 then q else vb 2 e) else vb 3 e)
    (ok : (w = 0 ∧ ga = 1 ∧ gb = 1) ∨ (¬ ga = 1 ∨ v 4 0 < 7) ∧ (¬ gb = 1 ∨ v 6 0 < 7)) (f h) :
    con w (ten ea va ga f) (ten eb vb gb h) = raw (fun i j => ea i j + eb i j) v (if w = 0 ∧ ga = 1 ∧ gb = 1 then 1 else 0) f h := by
  have d : dotp 7 7 7 7 = 1 := by simp [dotp, vect]
  have o : ∀ a b k l f, a < 7 → opr a b k l f = ∑ c, vect a b c * gr k l c f := fun _ _ _ _ _ h => if_pos h
  have hw : w = 0 ∨ w = 1 ∨ ¬ w = 0 ∧ ¬ w = 1 := by omega
  simp only [raw, sides, hv, Nat.cast_add, mono_add, Nat.reduceEqDiff, Nat.reduceLT, if_true, if_false] at ok ⊢
  --> ok : w = 0 ∧ ga = 1 ∧ gb = 1 ∨ (¬ga = 1 ∨ (if ga = 1 then if w = 0 then vb 1 0 else if w = 1 then vb 0 0 else va 0 0 else va 2 0) < 7) ∧ (¬gb = 1 ∨ (if gb = 1 then if w = 0 then va 1 0 else if w = 1 then va 0 0 else vb 0 0 else vb 2 0) < 7)
  --> ⊢ (long)
  rcases hw with hw | hw | hw <;> by_cases a : ga = 1 <;> by_cases b : gb = 1 <;> simp [hw, a, b] at ok <;>
    simp only [hw, a, b, d, con, ten, Nat.reduceEqDiff, if_true, if_false, and_true, and_false, false_and, or_true, or_false, true_or] <;>
    simp (disch := omega) only [o, dotp, Fin.sum_univ_three] <;> ring
lemma Bf_pos {α} {S : Finset α} {X} (hX : PosK S X) (R) {κ : ℕ → ℝ} (h : 0 ≤ κ 0 + κ 1 ∧ 0 ≤ κ 0 - κ 1 ∧ 0 ≤ κ 0 + κ 1 + 3 * κ 2) (T : α → Ten) :
    0 ≤ ∑ p ∈ S, ∑ q ∈ S, X p q * Bf R κ (T p) (T q) := by
  let c (w : ℕ) := ∑ p ∈ S, ∑ q ∈ S, X p q * II R (con w (T p) (T q))
  have lin : ∀ x y z : ℝ, ∑ p ∈ S, ∑ q ∈ S, X p q * (x * II R (con 0 (T p) (T q)) + y * II R (con 1 (T p) (T q)) + z * II R (con 2 (T p) (T q)))
      = x * c 0 + y * c 1 + z * c 2 := fun x y z => by
    --> x y z : ℝ
    --> ⊢ ∑ p ∈ S, ∑ q ∈ S, X p q * (x * (II R) (con 0 (T p) (T q)) + y * (II R) (con 1 (T p) (T q)) + z * (II R) (con 2 (T p) (T q))) = x * c 0 + y * c 1 + z * c 2
    simp only [c, mul_sum, ← sum_add_distrib]; /-> ⊢ … = ∑ x_1 ∈ S, ∑ x_2 ∈ S, (x * (X x_1 x_2 * (II R) (con 0 (T x_1) (T x_2))) + y * (X x_1 x_2 * (II R) (con 1 (T x_1) (T x_2))) + z * (X x_1 x_2 * (II R) (con 2 (T x_1) (T x_2)))) -/ exact sum_congr rfl fun p _ => sum_congr rfl fun q _ => by ring
  have pos : ∀ (x y z : ℝ) (F : Ten → Ten), (∀ T U, con 0 (F T) (F U) = cst x * con 0 T U + cst y * con 1 T U + cst z * con 2 T U) →
      0 ≤ x * c 0 + y * c 1 + z * c 2 := fun x y z F hF => by
    --> x y z : ℝ;  F : Ten → Ten
    --> hF : ∀ (T U : Ten), con 0 (F T) (F U) = cst x * con 0 T U + cst y * con 1 T U + cst z * con 2 T U
    --> ⊢ 0 ≤ x * c 0 + y * c 1 + z * c 2
    have : 0 ≤ II R (∑ p ∈ S, ∑ q ∈ S, cst (X p q) * con 0 (F (T p)) (F (T q))) := II_nonneg R fun x => by
      --> hF : ∀ (T U : Ten), con 0 (F T) (F U) = cst x✝ * con 0 T U + cst y * con 1 T U + cst z * con 2 T U
      --> x : Conf  ⊢ 0 ≤ (ev x) (∑ p ∈ S, ∑ q ∈ S, cst (X p q) * con 0 (F (T p)) (F (T q)))
      simp only [con, if_true, map_sum, map_mul, ev_cst, mul_sum]; rw [sum_swap4]
      --> ⊢ 0 ≤ ∑ c, ∑ e, ∑ a ∈ S, ∑ b ∈ S, X a b * ((ev x) (F (T a) c e) * (ev x) (F (T b) c e))
      refine sum_nonneg fun a _ => sum_nonneg fun b _ => (hX fun p => ev x (F (T p) a b)).trans_eq ?_
      --> hF : ∀ (T U : Ten), con 0 (F T) (F U) = cst x✝² * con 0 T U + cst y * con 1 T U + cst z * con 2 T U
      --> a : Fin 3;  x✝¹ : a ∈ univ;  b : Fin 3;  x✝ : b ∈ univ
      --> ⊢ ∑ p ∈ S, ∑ q ∈ S, (ev x) (F (T p) a b) * X p q * (ev x) (F (T q) a b) = ∑ a_1 ∈ S, ∑ b_1 ∈ S, X a_1 b_1 * ((ev x) (F (T a_1) a b) * (ev x) (F (T b_1) a b))
      exact sum_congr rfl fun p _ => sum_congr rfl fun q _ => by ring
    simpa only [map_sum, II_cst, hF, map_add, lin] using this
  have p1 := pos 18 18 (-12) (fun T a b => 3 * (T a b + T b a) - if a = b then 2 * ∑ c, T c c else 0) (by
    --> ⊢ ∀ (T U : Ten), (con 0 (fun a b => 3 * (T a b + T b a) - if a = b then 2 * ∑ c, T c c else 0) fun a b => 3 * (U a b + U b a) - if a = b then 2 * ∑ c, U c c else 0) = cst 18 * con 0 T U + cst 18 * con 1 T U + cst (-12) * con 2 T U
    intros; simp only [con, Fin.sum_univ_three]; simp [map_ofNat]; /-> T✝ U✝ : Ten  ⊢ (long) -/ ring)
  --> p1 : 0 ≤ 18 * c 0 + 18 * c 1 + -12 * c 2
  have p2 := pos 2 (-2) 0 (fun T a b => T a b - T b a) (by intros; simp only [con, Fin.sum_univ_three]; simp [map_ofNat]; ring)
  --> p2 : 0 ≤ 2 * c 0 + -2 * c 1 + 0 * c 2
  have p3 := pos 0 0 9 (fun T a b => ∑ c, T c c) (by intros; simp only [con, Fin.sum_univ_three]; simp [map_ofNat]; ring)
  --> p3 : 0 ≤ 0 * c 0 + 0 * c 1 + 9 * c 2
  simp only [Bf, sum_range_succ, sum_range_zero, zero_add, lin]
  --> ⊢ 0 ≤ κ 0 * c 0 + κ 1 * c 1 + κ 2 * c 2
  linarith [mul_nonneg h.1 p1, mul_nonneg h.2.1 p2, mul_nonneg h.2.2 p3]
open scoped MatrixOrder in
lemma schur {B : SF → SF → ℝ} (hB : Bil B) (hs : ∀ f h, B f h = B h f) {m X} (hX : psd m X) (f : ℕ → SF)
    (hp : ∀ y : ℕ → ℝ, 0 ≤ B (∑ p ∈ range m, y p • f p) (∑ p ∈ range m, y p • f p)) : 0 ≤ pair m X fun p q => B (f p) (f q) := by
  let ext (y : Fin m → ℝ) (p : ℕ) : ℝ := if h : p < m then y ⟨p, h⟩ else 0
  have he : ∀ y (p : Fin m), ext y p = y p := fun y p => dif_pos p.2
  have : (Matrix.of fun p q : Fin m => B (f p) (f q)).PosSemidef := by
    refine Matrix.PosSemidef.of_dotProduct_mulVec_nonneg (by ext p q; exact hs _ _) fun y => (hp (ext y)).trans_eq ?_
    --> y : Fin m → ℝ
    --> ⊢ B (∑ p ∈ range m, ext y p • f p) (∑ p ∈ range m, ext y p • f p) = star y ⬝ᵥ ….mulVec y
    rw [hB.sum]; simp only [sum_range, he, dotProduct, Matrix.mulVec, mul_sum, star_trivial, Matrix.of_apply]
    --> ⊢ ∑ x, ∑ x_1, y x * y x_1 * B (f ↑x) (f ↑x_1) = ∑ i, ∑ i_1, y i * (B (f ↑i) (f ↑i_1) * y i_1)
    exact sum_congr rfl fun p _ => sum_congr rfl fun q _ => by ring
  obtain ⟨A, hA⟩ := CStarAlgebra.nonneg_iff_eq_star_mul_self.1 this.nonneg
  --> A : Matrix (Fin m) (Fin m) ℝ;  hA : (Matrix.of fun p q => B (f ↑p) (f ↑q)) = star A * A
  have e : ∀ p q : Fin m, B (f p) (f q) = ∑ k, A k p * A k q := fun p q => congrFun (congrFun hA p) q
  simp only [pair, sum_range, e, mul_sum]; rw [sum_rot3]
  --> ⊢ 0 ≤ ∑ c, ∑ a, ∑ b, X ↑a ↑b * (A c a * A c b)
  refine sum_nonneg fun k _ => (hX (ext (A k))).trans_eq ?_
  --> k : Fin m;  x✝ : k ∈ univ
  --> ⊢ ∑ i ∈ range m, ∑ j ∈ range m, ext (A k) i * X i j * ext (A k) j = ∑ a, ∑ b, X ↑a ↑b * (A k a * A k b)
  simp only [sum_range, he]; /-> ⊢ ∑ x, ∑ x_1, A k x * X ↑x ↑x_1 * A k x_1 = ∑ a, ∑ b, X ↑a ↑b * (A k a * A k b) -/ exact sum_congr rfl fun p _ => sum_congr rfl fun q _ => by ring

/-! ## The checked identity: all products together have mean zero -/

def PP (G : Shared) (s : ℕ) : Prm :=
  if h : s < nperm then
    ⟨⟨prm s, prm (pinv s), fun i => if hi : i < n then (G.inv s h i hi).2.2.1 else by simp [prm, hi],
      fun i => if hi : i < n then (G.inv s h i hi).2.2.2 else by simp [prm, hi]⟩, fun i hi => by simp [prm, not_lt.2 hi]⟩
  else ⟨1, fun _ _ => rfl⟩
lemma PP_apply (G : Shared) {s} (h : s < nperm) (i) : (PP G s).p i = prm s i := by rw [PP, dif_pos h]; /-> ⊢ { p := { toFun := prm s, invFun := prm (pinv s), left_inv := ⋯, right_inv := ⋯ }, fix := ⋯ }.p i = prm s i -/ rfl

/-- Functions that transform under permutations by the matrices `D`. -/
structure Fam (G : Shared) (R : ℝ) (d : ℕ) (D : ℕ → ℕ → ℕ → ℝ) (Ψ : ℕ → SF) : Prop where
  supp : ∀ x, Supp R (Ψ x)
  move : ∀ g < nperm, ∀ x < d, act (PP G g) (Ψ x) = ∑ y ∈ range d, D g y x • Ψ y
def MM (R : ℝ) (Ψ : ℕ → SF) (e v : ℕ → ℕ → ℕ) (g x y : ℕ) : ℝ := II R (symb (fun i j => e i j - 8) v g (Ψ x) (Ψ y))
def RM (R : ℝ) (Ψ : ℕ → SF) (e v : ℕ → ℕ → ℕ) (g x y : ℕ) : ℝ := II R (raw e v g (Ψ x) (Ψ y))
lemma misses {p q : ℕ → ℕ → Prop} {r : Prop} [∀ i j, Decidable (p i j)] [∀ i j, Decidable (q i j)] [Decidable r]
    (h : (∑ i ∈ range 7, ∑ j ∈ range 7, if p i j then 0 else 1) + (∑ i ∈ range 2, ∑ j ∈ range 2, if q i j then 0 else 1) + (if r then 0 else 1) = 0) :
    (∀ i < 7, ∀ j < 7, p i j) ∧ (∀ i < 2, ∀ j < 2, q i j) ∧ r := by
  simpa only [Nat.add_eq_zero_iff, sum_eq_zero_iff, mem_range, ite_eq_left_iff, one_ne_zero, imp_false, not_not, and_assoc] using h
lemma Fam.moved {G R d D Ψ} (F : Fam G R d D Ψ) {e v e' v' : ℕ → ℕ → ℕ} {k k' g : ℕ}
    (h : (∀ i < 7, ∀ j < 7, e' (prm (g / 2) i) (prm (g / 2) j) = e i j) ∧ (∀ s < 2, ∀ t < 2, v' ((s + g) % 2) t = prm (g / 2) (v s t)) ∧ k' = k ∧ g / 2 < nperm)
    (A : ℕ → ℕ → ℝ) : pair d (fun x y => ∑ a ∈ range d, if D (g / 2) x a = 0 then 0 else
      D (g / 2) x a * ∑ b ∈ range d, D (g / 2) y b * if g % 2 = 0 then A a b else A b a) (MM R Ψ e' v' k') = pair d A (MM R Ψ e v k) := by
  obtain ⟨he, hv, rfl, hg⟩ := h
  --> he : ∀ i < 7, ∀ j < 7, e' (prm (g / 2) i) (prm (g / 2) j) = e i j
  --> hv : ∀ s < 2, ∀ t < 2, v' ((s + g) % 2) t = prm (g / 2) (v s t);  hg : g / 2 < nperm
  --> ⊢ … = pair d A (MM R Ψ e v k')
  have m : act (PP G (g / 2)) (mono fun i j => e i j - 8) = mono fun i j => e' i j - 8 :=
    act_mono _ fun i hi j hj => by simp only [PP_apply G hg, he i hi j hj]
  have z : ∀ a b : ℝ, (if a = 0 then 0 else a * b) = a * b := fun a b => by split_ifs with h <;> simp [h]
  trans pair d (fun a b => if g % 2 = 0 then A a b else A b a) (MM R (fun a => act (PP G (g / 2)) (Ψ a)) e' v' k')
  --> ⊢ … = pair d (fun a b => if g % 2 = 0 then A a b else A b a) (MM R (fun a => (act (PP G (g / 2))) (Ψ a)) e' v' k')
  · simp only [z]; simp only [pair, mul_sum, sum_mul]; rw [sum_swap4]
    --> ⊢ ∑ c ∈ range d, ∑ e ∈ range d, ∑ a ∈ range d, ∑ b ∈ range d, D (g / 2) a c * (D (g / 2) b e * if g % 2 = 0 then A c e else A e c) * MM R Ψ e' v' k' a b = ∑ x ∈ range d, ∑ x_1 ∈ range d, (if g % 2 = 0 then A x x_1 else A x_1 x) * MM R … e' v' k' x x_1
    refine sum_lt fun a ha => sum_lt fun b hb => ?_
    --> a : ℕ;  ha : a < d;  b : ℕ;  hb : b < d
    --> ⊢ ∑ a_1 ∈ range d, ∑ b_1 ∈ range d, D (g / 2) a_1 a * (D (g / 2) b_1 b * if g % 2 = 0 then A a b else A b a) * MM R Ψ e' v' k' a_1 b_1 = (if g % 2 = 0 then A a b else A b a) * MM R … e' v' k' a b
    simp only [MM, F.move _ hg, ha, hb]; rw [(symb_bil R _ _ _).sum]; simp only [mul_sum]
    --> ⊢ ∑ a_1 ∈ range d, ∑ b_1 ∈ range d, … * (II R) (symb (fun i j => ↑(e' i j) - 8) v' k' (Ψ a_1) (Ψ b_1)) = ∑ x ∈ range d, ∑ i ∈ range d, … * (D (g / 2) x a * D (g / 2) i b * (II R) (symb (fun i j => ↑(e' i j) - 8) v' k' (Ψ x) (Ψ i)))
    exact sum_lt fun x _ => sum_lt fun y _ => by ring
  --> ⊢ pair d (fun a b => if g % 2 = 0 then A a b else A b a) (MM R (fun a => (act (PP G (g / 2))) (Ψ a)) e' v' k') = pair d A (MM R Ψ e v k')
  have ac : ∀ a b, MM R Ψ e v k' a b = II R (symb (fun i j => e' i j - 8) (fun s => v' ((s + g) % 2)) k' (act (PP G (g / 2)) (Ψ a)) (act (PP G (g / 2)) (Ψ b))) := by
    intro a b; rw [MM, ← II_act R (PP G (g / 2))]
    --> a b : ℕ  ⊢ (II R) ((act (PP G (g / 2))) (symb (fun i j => ↑(e i j) - 8) v k' (Ψ a) (Ψ b))) = …
    simp (disch := omega) only [symb, map_mul, m, act_bl, PP_apply G hg, hv]
  by_cases p : g % 2 = 0
  --> p : g % 2 = 0
  · refine pair_congr fun a _ b _ => ?_
    --> a : ℕ;  x✝¹ : a < d;  b : ℕ;  x✝ : b < d
    --> ⊢ (if g % 2 = 0 then A a b else A b a) * MM R … e' v' k' a b = A a b * MM R Ψ e v k' a b
    rw [ac]; /-> ⊢ … = A a b * (II R) (symb (fun i j => ↑(e' i j) - 8) (fun s => v' ((s + g) % 2)) k' ((act (PP G (g / 2))) (Ψ a)) ((act (PP G (g / 2))) (Ψ b))) -/ simp only [MM, symb, zero_add, p, show (1 + g) % 2 = 1 by omega, if_true]
  --> p : ¬g % 2 = 0
  · simp only [p, if_false]; rw [pair_flip]; refine pair_congr fun a _ b _ => ?_
    --> a : ℕ;  x✝¹ : a < d;  b : ℕ;  x✝ : b < d
    --> ⊢ A a b * MM R (fun a => (act (PP G (g / 2))) (Ψ a)) e' v' k' b a = A a b * MM R Ψ e v k' a b
    rw [ac]; simp only [MM, symb, show (0 + g) % 2 = 1 by omega, show (1 + g) % 2 = 0 by omega]; /-> ⊢ A a b * (II R) ((mono fun i j => ↑(e' i j) - 8) * bl k' (v' 0 0) (v' 0 1) (v' 1 0) (v' 1 1) ((act (PP G (g / 2))) (Ψ b)) ((act (PP G (g / 2))) (Ψ a))) = A a b * (II R) ((mono fun i j => ↑(e' i j) - 8) * bl k' (v' 1 0) (v' 1 1) (v' 0 0) (v' 0 1) ((act (PP G (g / 2))) (Ψ a)) ((act (PP G (g / 2))) (Ψ b))) -/ rw [bl_flip]

section
variable {G : Shared} {C : Cert} (H : C.OK) {R : ℝ} {Ψ : ℕ → SF} (F : Fam G R C.dim C.rep Ψ)
include H F
theorem stage_a : ∑ r ∈ range C.arows, ∑ t ∈ range (C.acnt r), C.ac r t * pair C.dim (C.amat r)
      (fun x y => II R (symb (fun i j => (C.aup r t i j : ℝ) - C.adn r t i j - 8) (C.av r t) (C.ag r) (Ψ x) (Ψ y))) =
    ∑ c ∈ range C.akm, pair C.dim (C.aout c) (MM R Ψ (C.ace c) (C.acv c) (C.acg c)) := by
  have items : ∀ T : ℕ → ℕ → ℝ, ∑ r ∈ range C.arows, ∑ t ∈ range (C.acnt r), T r t = ∑ p ∈ range C.an, T (C.arow p) (C.aterm p) := fun T => by
    --> T : ℕ → ℕ → ℝ
    --> ⊢ ∑ r ∈ range C.arows, ∑ t ∈ range (C.acnt r), T r t = ∑ p ∈ range C.an, T (C.arow p) (C.aterm p)
    rw [H.an_eq, sum_segments C.aoff _ H.aitems.1 _ fun r hr => by have := (H.aitems.2 r hr).1; /-> r : ℕ;  hr : r < C.arows;  this : C.aoff (r + 1) = C.aoff r + C.acnt r  ⊢ C.aoff r ≤ C.aoff (r + 1) -/ omega]
    --> ⊢ … = ∑ z ∈ range C.arows, ∑ q ∈ range (C.aoff (z + 1) - C.aoff z), T (C.arow (C.aoff z + q)) (C.aterm (C.aoff z + q))
    refine sum_lt fun r hr => ?_
    --> r : ℕ;  hr : r < C.arows
    --> ⊢ ∑ t ∈ range (C.acnt r), T r t = ∑ q ∈ range (C.aoff (r + 1) - C.aoff r), T (C.arow (C.aoff r + q)) (C.aterm (C.aoff r + q))
    rw [(H.aitems.2 r hr).1, Nat.add_sub_cancel_left]
    --> ⊢ ∑ t ∈ range (C.acnt r), T r t = ∑ q ∈ range (C.acnt r), T (C.arow (C.aoff r + q)) (C.aterm (C.aoff r + q))
    exact sum_lt fun t ht => by simp only [(H.aitems.2 r hr).2 t ht]
  trans ∑ z ∈ range C.akn, pair C.dim (C.ain z) (MM R Ψ (C.ase z) (C.asv z) (C.asg z))
  --> ⊢ … = ∑ z ∈ range C.akn, pair C.dim (C.ain z) (MM R Ψ (C.ase z) (C.asv z) (C.asg z))
  · rw [items, sum_sorted H.asorted, H.akn_eq]
    refine sum_lt fun z hz => ?_
    --> z : ℕ;  hz : z < C.am  ⊢ (long)
    have : C.ain z = fun x y => ∑ q ∈ range (C.ast (z + 1) - C.ast z), C.asc (C.ait z q) * C.amat (C.arow (C.ait z q)) x y := by
      funext x y; rw [H.ain_eq]; split_ifs with h
      --> x y : ℕ;  h : C.akey (C.ait z 0) = 0
      --> ⊢ ∑ x_1 ∈ range 0, C.asc (C.ait z x_1) * C.amat (C.arow (C.ait z x_1)) x y = ∑ x_1 ∈ range (C.ast (z + 1) - C.ast z), C.asc (C.ait z x_1) * C.amat (C.arow (C.ait z x_1)) x y
      · rw [sum_range_zero, sum_eq_zero fun q hq => by rw [(H.ajunk z hz).resolve_left (not_not.2 h) q (mem_range.1 hq), zero_mul]]
      --> x y : ℕ;  h : ¬C.akey (C.ait z 0) = 0
      --> ⊢ ∑ x_1 ∈ range (C.ast (z + 1) - C.ast z), C.asc (C.ait z x_1) * C.amat (C.arow (C.ait z x_1)) x y = ∑ x_1 ∈ range (C.ast (z + 1) - C.ast z), C.asc (C.ait z x_1) * C.amat (C.arow (C.ait z x_1)) x y
      · rfl
    rw [this, pair_sum_left]
    refine sum_lt fun q hq => ?_
    --> q : ℕ;  hq : q < C.ast (z + 1) - C.ast z  ⊢ (long)
    rw [pair_mul_left, ← H.ait_eq, ← H.asc_eq]
    --> ⊢ (C.asc (C.ait z q) * pair C.dim (C.amat (C.arow (C.ait z q))) fun x y => (II R) (symb (fun i j => ↑(C.aup (C.arow (C.ait z q)) (C.aterm (C.ait z q)) i j) - ↑(C.adn (C.arow (C.ait z q)) (C.aterm (C.ait z q)) i j) - 8) (C.av (C.arow (C.ait z q)) (C.aterm (C.ait z q))) (C.ag (C.arow (C.ait z q))) (Ψ x) (Ψ y))) = C.asc (C.ait z q) * pair C.dim (C.amat (C.arow (C.ait z q))) …
    rcases H.asame z hz q hq with h | h
    --> h : C.asc (C.ait z q) = 0
    · simp only [h, zero_mul]
    --> h : C.amiss z (C.arow (C.ait z q)) (C.aterm (C.ait z q)) = 0
    rw [H.amiss_eq] at h
    --> h : (((∑ i ∈ range 7, ∑ j ∈ range 7, if C.ase z i j + C.adn (C.arow (C.ait z q)) (C.aterm (C.ait z q)) i j = C.aup (C.arow (C.ait z q)) (C.aterm (C.ait z q)) i j then 0 else 1) + ∑ s ∈ range 2, ∑ e ∈ range 2, if C.asv z s e = C.av (C.arow (C.ait z q)) (C.aterm (C.ait z q)) s e then 0 else 1) + if C.asg z = C.ag (C.arow (C.ait z q)) then 0 else 1) = 0
    obtain ⟨he, hv, hg⟩ := misses h
    --> he : ∀ i < 7, ∀ j < 7, C.ase z i j + C.adn (C.arow (C.ait z q)) (C.aterm (C.ait z q)) i j = C.aup (C.arow (C.ait z q)) (C.aterm (C.ait z q)) i j
    --> hv : ∀ i < 2, ∀ j < 2, C.asv z i j = C.av (C.arow (C.ait z q)) (C.aterm (C.ait z q)) i j
    --> hg : C.asg z = C.ag (C.arow (C.ait z q))
    congr 2; funext x y
    --> x y : ℕ  ⊢ … = MM R Ψ (C.ase z) (C.asv z) (C.asg z) x y
    simp (disch := omega) only [MM, symb, hv, hg]; congr 2
    --> ⊢ (mono fun i j => …) = mono fun i j => ↑(C.ase z i j) - 8
    exact mono_congr fun i hi j hj => by rw [← he i hi j hj]; push_cast; /-> i : ℕ;  hi : i < 7;  j : ℕ;  hj : j < 7  ⊢ ↑(C.ase z i j) + … - ↑(C.adn (C.arow (C.ait z q)) (C.aterm (C.ait z q)) i j) - 8 = ↑(C.ase z i j) - 8 -/ ring
  --> ⊢ ∑ z ∈ range C.akn, pair C.dim (C.ain z) (MM R Ψ (C.ase z) (C.asv z) (C.asg z)) = …
  · rw [sum_sorted H.aksorted]
    --> ⊢ ∑ z ∈ range C.akm, ∑ q ∈ range (C.akst (z + 1) - C.akst z), pair C.dim (C.ain (C.akord (C.akst z + q))) (MM R Ψ (C.ase (C.akord (C.akst z + q))) (C.asv (C.akord (C.akst z + q))) (C.asg (C.akord (C.akst z + q)))) = …
    refine sum_lt fun c hc => ?_
    --> c : ℕ;  hc : c < C.akm
    --> ⊢ ∑ q ∈ range (C.akst (c + 1) - C.akst c), pair C.dim (C.ain (C.akord (C.akst c + q))) (MM R Ψ (C.ase (C.akord (C.akst c + q))) (C.asv (C.akord (C.akst c + q))) (C.asg (C.akord (C.akst c + q)))) = …
    rw [funext₂ (H.aout_eq c), pair_sum_left]
    --> ⊢ … = ∑ q ∈ range (C.akst (c + 1) - C.akst c), pair C.dim (C.arot (C.akit c q) (C.amove (C.akit c q))) …
    refine sum_lt fun q hq => ?_
    --> q : ℕ;  hq : q < C.akst (c + 1) - C.akst c
    --> ⊢ pair C.dim (C.ain (C.akord (C.akst c + q))) (MM R Ψ (C.ase (C.akord (C.akst c + q))) (C.asv (C.akord (C.akst c + q))) (C.asg (C.akord (C.akst c + q)))) = pair C.dim (C.arot (C.akit c q) (C.amove (C.akit c q))) (MM R Ψ (C.ace c) (C.acv c) (C.acg c))
    have h := H.amoved c hc q hq
    --> h : C.abad c (C.akit c q) (C.amove (C.akit c q)) = 0
    rw [H.abad_eq] at h
    --> h : (((∑ i ∈ range 7, ∑ j ∈ range 7, if C.ace c (prm (C.amove (C.akit c q) / 2) i) (prm (C.amove (C.akit c q) / 2) j) = C.ase (C.akit c q) i j then 0 else 1) + ∑ s ∈ range 2, ∑ e ∈ range 2, if C.acv c ((s + C.amove (C.akit c q)) % 2) e = prm (C.amove (C.akit c q) / 2) (C.asv (C.akit c q) s e) then 0 else 1) + if C.acg c = C.asg (C.akit c q) ∧ C.amove (C.akit c q) / 2 < nperm then 0 else 1) = 0
    rw [← H.akit_eq, ← F.moved (misses h), funext₂ (H.arot_eq _ _)]
theorem stage_b : ∑ r ∈ range C.brows, ∑ t ∈ range (C.bcnt r), C.bc r t * pair C.dim (C.bmat r)
      (fun x y => II R (symb (fun i j => (C.bup r t i j : ℝ) - C.bdn r t i j - 8) (C.bv r t) (C.bg r) (Ψ x) (Ψ y))) =
    ∑ c ∈ range C.bkm, pair C.dim (C.bout c) (MM R Ψ (C.bce c) (C.bcv c) (C.bcg c)) := by
  have items : ∀ T : ℕ → ℕ → ℝ, ∑ r ∈ range C.brows, ∑ t ∈ range (C.bcnt r), T r t = ∑ p ∈ range C.bn, T (C.brow p) (C.bterm p) := fun T => by
    --> T : ℕ → ℕ → ℝ
    --> ⊢ ∑ r ∈ range C.brows, ∑ t ∈ range (C.bcnt r), T r t = ∑ p ∈ range C.bn, T (C.brow p) (C.bterm p)
    rw [H.bn_eq, sum_segments C.boff _ H.bitems.1 _ fun r hr => by have := (H.bitems.2 r hr).1; /-> r : ℕ;  hr : r < C.brows;  this : C.boff (r + 1) = C.boff r + C.bcnt r  ⊢ C.boff r ≤ C.boff (r + 1) -/ omega]
    --> ⊢ … = ∑ z ∈ range C.brows, ∑ q ∈ range (C.boff (z + 1) - C.boff z), T (C.brow (C.boff z + q)) (C.bterm (C.boff z + q))
    refine sum_lt fun r hr => ?_
    --> r : ℕ;  hr : r < C.brows
    --> ⊢ ∑ t ∈ range (C.bcnt r), T r t = ∑ q ∈ range (C.boff (r + 1) - C.boff r), T (C.brow (C.boff r + q)) (C.bterm (C.boff r + q))
    rw [(H.bitems.2 r hr).1, Nat.add_sub_cancel_left]
    --> ⊢ ∑ t ∈ range (C.bcnt r), T r t = ∑ q ∈ range (C.bcnt r), T (C.brow (C.boff r + q)) (C.bterm (C.boff r + q))
    exact sum_lt fun t ht => by simp only [(H.bitems.2 r hr).2 t ht]
  trans ∑ z ∈ range C.bkn, pair C.dim (C.bin z) (MM R Ψ (C.bse z) (C.bsv z) (C.bsg z))
  --> ⊢ … = ∑ z ∈ range C.bkn, pair C.dim (C.bin z) (MM R Ψ (C.bse z) (C.bsv z) (C.bsg z))
  · rw [items, sum_sorted H.bsorted, H.bkn_eq]
    refine sum_lt fun z hz => ?_
    --> z : ℕ;  hz : z < C.bm  ⊢ (long)
    have : C.bin z = fun x y => ∑ q ∈ range (C.bst (z + 1) - C.bst z), C.bsc (C.bit z q) * C.bmat (C.brow (C.bit z q)) x y := by
      funext x y; rw [H.bin_eq]; split_ifs with h
      --> x y : ℕ;  h : C.bkey (C.bit z 0) = 0
      --> ⊢ ∑ x_1 ∈ range 0, C.bsc (C.bit z x_1) * C.bmat (C.brow (C.bit z x_1)) x y = ∑ x_1 ∈ range (C.bst (z + 1) - C.bst z), C.bsc (C.bit z x_1) * C.bmat (C.brow (C.bit z x_1)) x y
      · rw [sum_range_zero, sum_eq_zero fun q hq => by rw [(H.bjunk z hz).resolve_left (not_not.2 h) q (mem_range.1 hq), zero_mul]]
      --> x y : ℕ;  h : ¬C.bkey (C.bit z 0) = 0
      --> ⊢ ∑ x_1 ∈ range (C.bst (z + 1) - C.bst z), C.bsc (C.bit z x_1) * C.bmat (C.brow (C.bit z x_1)) x y = ∑ x_1 ∈ range (C.bst (z + 1) - C.bst z), C.bsc (C.bit z x_1) * C.bmat (C.brow (C.bit z x_1)) x y
      · rfl
    rw [this, pair_sum_left]
    refine sum_lt fun q hq => ?_
    --> q : ℕ;  hq : q < C.bst (z + 1) - C.bst z  ⊢ (long)
    rw [pair_mul_left, ← H.bit_eq, ← H.bsc_eq]
    --> ⊢ (C.bsc (C.bit z q) * pair C.dim (C.bmat (C.brow (C.bit z q))) fun x y => (II R) (symb (fun i j => ↑(C.bup (C.brow (C.bit z q)) (C.bterm (C.bit z q)) i j) - ↑(C.bdn (C.brow (C.bit z q)) (C.bterm (C.bit z q)) i j) - 8) (C.bv (C.brow (C.bit z q)) (C.bterm (C.bit z q))) (C.bg (C.brow (C.bit z q))) (Ψ x) (Ψ y))) = C.bsc (C.bit z q) * pair C.dim (C.bmat (C.brow (C.bit z q))) …
    rcases H.bsame z hz q hq with h | h
    --> h : C.bsc (C.bit z q) = 0
    · simp only [h, zero_mul]
    --> h : C.bmiss z (C.brow (C.bit z q)) (C.bterm (C.bit z q)) = 0
    rw [H.bmiss_eq] at h
    --> h : (((∑ i ∈ range 7, ∑ j ∈ range 7, if C.bse z i j + C.bdn (C.brow (C.bit z q)) (C.bterm (C.bit z q)) i j = C.bup (C.brow (C.bit z q)) (C.bterm (C.bit z q)) i j then 0 else 1) + ∑ s ∈ range 2, ∑ e ∈ range 2, if C.bsv z s e = C.bv (C.brow (C.bit z q)) (C.bterm (C.bit z q)) s e then 0 else 1) + if C.bsg z = C.bg (C.brow (C.bit z q)) then 0 else 1) = 0
    obtain ⟨he, hv, hg⟩ := misses h
    --> he : ∀ i < 7, ∀ j < 7, C.bse z i j + C.bdn (C.brow (C.bit z q)) (C.bterm (C.bit z q)) i j = C.bup (C.brow (C.bit z q)) (C.bterm (C.bit z q)) i j
    --> hv : ∀ i < 2, ∀ j < 2, C.bsv z i j = C.bv (C.brow (C.bit z q)) (C.bterm (C.bit z q)) i j
    --> hg : C.bsg z = C.bg (C.brow (C.bit z q))
    congr 2; funext x y
    --> x y : ℕ  ⊢ … = MM R Ψ (C.bse z) (C.bsv z) (C.bsg z) x y
    simp (disch := omega) only [MM, symb, hv, hg]; congr 2
    --> ⊢ (mono fun i j => …) = mono fun i j => ↑(C.bse z i j) - 8
    exact mono_congr fun i hi j hj => by rw [← he i hi j hj]; push_cast; /-> i : ℕ;  hi : i < 7;  j : ℕ;  hj : j < 7  ⊢ ↑(C.bse z i j) + … - ↑(C.bdn (C.brow (C.bit z q)) (C.bterm (C.bit z q)) i j) - 8 = ↑(C.bse z i j) - 8 -/ ring
  --> ⊢ ∑ z ∈ range C.bkn, pair C.dim (C.bin z) (MM R Ψ (C.bse z) (C.bsv z) (C.bsg z)) = …
  · rw [sum_sorted H.bksorted]
    --> ⊢ ∑ z ∈ range C.bkm, ∑ q ∈ range (C.bkst (z + 1) - C.bkst z), pair C.dim (C.bin (C.bkord (C.bkst z + q))) (MM R Ψ (C.bse (C.bkord (C.bkst z + q))) (C.bsv (C.bkord (C.bkst z + q))) (C.bsg (C.bkord (C.bkst z + q)))) = …
    refine sum_lt fun c hc => ?_
    --> c : ℕ;  hc : c < C.bkm
    --> ⊢ ∑ q ∈ range (C.bkst (c + 1) - C.bkst c), pair C.dim (C.bin (C.bkord (C.bkst c + q))) (MM R Ψ (C.bse (C.bkord (C.bkst c + q))) (C.bsv (C.bkord (C.bkst c + q))) (C.bsg (C.bkord (C.bkst c + q)))) = …
    rw [funext₂ (H.bout_eq c), pair_sum_left]
    --> ⊢ … = ∑ q ∈ range (C.bkst (c + 1) - C.bkst c), pair C.dim (C.brot (C.bkit c q) (C.bmove (C.bkit c q))) …
    refine sum_lt fun q hq => ?_
    --> q : ℕ;  hq : q < C.bkst (c + 1) - C.bkst c
    --> ⊢ pair C.dim (C.bin (C.bkord (C.bkst c + q))) (MM R Ψ (C.bse (C.bkord (C.bkst c + q))) (C.bsv (C.bkord (C.bkst c + q))) (C.bsg (C.bkord (C.bkst c + q)))) = pair C.dim (C.brot (C.bkit c q) (C.bmove (C.bkit c q))) (MM R Ψ (C.bce c) (C.bcv c) (C.bcg c))
    have h := H.bmoved c hc q hq
    --> h : C.bbad c (C.bkit c q) (C.bmove (C.bkit c q)) = 0
    rw [H.bbad_eq] at h
    --> h : (((∑ i ∈ range 7, ∑ j ∈ range 7, if C.bce c (prm (C.bmove (C.bkit c q) / 2) i) (prm (C.bmove (C.bkit c q) / 2) j) = C.bse (C.bkit c q) i j then 0 else 1) + ∑ s ∈ range 2, ∑ e ∈ range 2, if C.bcv c ((s + C.bmove (C.bkit c q)) % 2) e = prm (C.bmove (C.bkit c q) / 2) (C.bsv (C.bkit c q) s e) then 0 else 1) + if C.bcg c = C.bsg (C.bkit c q) ∧ C.bmove (C.bkit c q) / 2 < nperm then 0 else 1) = 0
    rw [← H.bkit_eq, ← F.moved (misses h), funext₂ (H.brot_eq _ _)]

lemma vanishes {c} (hc : c < C.bkm) : pair C.dim (C.bout c) (MM R Ψ (C.bce c) (C.bcv c) (C.bcg c)) = 0 := by
  obtain ⟨h0, h1, h2⟩ := H.vanish c hc
  --> h0 : 0 < C.nfix c;  h1 : ∀ q < C.nfix c, C.cbad c (C.fixer c q) = 0;  h2 : C.left c = 0
  simp only [H.left_eq] at h2
  --> h2 : ∑ x ∈ range C.dim, ∑ x_1 ∈ range C.dim, |∑ x_2 ∈ range (C.nfix c), C.crot c (C.fixer c x_2) x x_1| = 0
  have : pair C.dim (fun x y => ∑ q ∈ range (C.nfix c), C.crot c (C.fixer c q) x y) (MM R Ψ (C.bce c) (C.bcv c) (C.bcg c)) = 0 :=
    sum_eq_zero fun x hx => sum_eq_zero fun y hy => mul_eq_zero_of_left (abs_eq_zero.1
      ((sum_eq_zero_iff_of_nonneg fun _ _ => abs_nonneg _).1 ((sum_eq_zero_iff_of_nonneg fun _ _ => by positivity).1 h2 x hx) y hy)) _
  rw [pair_sum_left, sum_lt (g := fun _ => pair C.dim (C.bout c) (MM R Ψ (C.bce c) (C.bcv c) (C.bcg c)))] at this
  --> this : ∑ i ∈ range (C.nfix c), pair C.dim (C.bout c) (MM R Ψ (C.bce c) (C.bcv c) (C.bcg c)) = 0
  · simpa [h0.ne'] using this
  --> this : ∑ q ∈ range (C.nfix c), pair C.dim (C.crot c (C.fixer c q)) (MM R Ψ (C.bce c) (C.bcv c) (C.bcg c)) = 0
  --> ⊢ ∀ i < C.nfix c, pair C.dim (C.crot c (C.fixer c i)) … = pair C.dim (C.bout c) (MM R Ψ (C.bce c) (C.bcv c) (C.bcg c))
  intro q hq
  --> q : ℕ;  hq : q < C.nfix c  ⊢ pair C.dim (C.crot c (C.fixer c q)) … = …
  have h := h1 q hq
  --> h : C.cbad c (C.fixer c q) = 0
  rw [H.cbad_eq] at h
  --> h : (((∑ i ∈ range 7, ∑ j ∈ range 7, if C.bce c (prm (C.fixer c q / 2) i) (prm (C.fixer c q / 2) j) = C.bce c i j then 0 else 1) + ∑ s ∈ range 2, ∑ e ∈ range 2, if C.bcv c ((s + C.fixer c q) % 2) e = prm (C.fixer c q / 2) (C.bcv c s e) then 0 else 1) + if C.bcg c = C.bcg c ∧ C.fixer c q / 2 < nperm then 0 else 1) = 0
  rw [funext₂ (H.crot_eq _ _)]; /-> ⊢ pair C.dim (fun a b => ∑ a_1 ∈ range C.dim, if C.rep (C.fixer c q / 2) a a_1 = 0 then 0 else C.rep (C.fixer c q / 2) a a_1 * ∑ b_1 ∈ range C.dim, C.rep (C.fixer c q / 2) b b_1 * if C.fixer c q % 2 = 0 then C.bout c a_1 b_1 else C.bout c b_1 a_1) … = … -/ exact F.moved (misses h) _

lemma parts_rows (c) : ∑ k ∈ range 2, ∑ t ∈ range (C.bcnt (2 * c + k)), C.bc (2 * c + k) t * pair C.dim (C.bmat (2 * c + k))
      (fun x y => II R (symb (fun i j => (C.bup (2 * c + k) t i j : ℝ) - C.bdn (2 * c + k) t i j - 8) (C.bv (2 * c + k) t) (C.bg (2 * c + k)) (Ψ x) (Ψ y))) =
    4 * pair C.dim (C.aout c) (MM R Ψ (C.ace c) (C.acv c) (C.acg c)) := by
  have a : (2 * c + 0) / 2 = c ∧ (2 * c + 0) % 2 = 0 ∧ (2 * c + 1) / 2 = c ∧ (2 * c + 1) % 2 = 1 := by omega
  set M := MM R Ψ (C.ace c) (C.acv c) (C.acg c) with hM
  --> ⊢ … = 4 * pair C.dim (C.aout c) M
  have odd : ∀ x y, ∑ t ∈ range (2 * 30), C.bc (2 * c + 1) t * II R (symb (fun i j => (C.bup (2 * c + 1) t i j : ℝ) - C.bdn (2 * c + 1) t i j - 8)
      (C.bv (2 * c + 1) t) (C.bg (2 * c + 1)) (Ψ x) (Ψ y)) = -(M x y + C.bsign c * M y x) := fun x y => by
    --> x y : ℕ
    --> ⊢ ∑ t ∈ range (2 * 30), C.bc (2 * c + 1) t * (II R) (symb (fun i j => ↑(C.bup (2 * c + 1) t i j) - ↑(C.bdn (2 * c + 1) t i j) - 8) (C.bv (2 * c + 1) t) (C.bg (2 * c + 1)) (Ψ x) (Ψ y)) = -(M x y + C.bsign c * M y x)
    have := by_parts (F.supp x) (fun i j => C.ace c i j - 8) (C.acg c) (C.acv c 0 0) (C.acv c 0 1) (C.acv c 1 0) (C.acv c 1 1) (Ψ y) _ (H.bsign_eq c)
    refine Eq.trans ?_ (eq_neg_of_add_eq_zero_right this)
    --> ⊢ … = (II R) (half (fun i j => ↑(C.ace c i j) - 8) (C.acg c) (C.acv c 0 0) (C.acv c 0 1) (C.acv c 1 0) (C.acv c 1 1) (Ψ x) (Ψ y)) + C.bsign c * (II R) (half (fun i j => ↑(C.ace c i j) - 8) (C.acg c) (C.acv c 1 0) (C.acv c 1 1) (C.acv c 0 0) (C.acv c 0 1) (Ψ x) (Ψ y))
    have r : ∀ p q s : ℝ, p + q - s - 8 = p - 8 + q + -s := by intros; /-> ⊢ p✝ + q✝ - s✝ - 8 = p✝ - 8 + q✝ + -s✝ -/ ring
    rw [two_mul 30, sum_range_add]; simp only [half, map_sum, II_cst, mul_sum]
    refine congrArg₂ _ (sum_lt fun t ht => ?_) (sum_lt fun t ht => ?_) <;>
      have b : t / 30 = 0 ∧ t % 30 = t ∧ (30 + t) / 30 = 1 ∧ (30 + t) % 30 = t := by omega
    --> t : ℕ;  ht : t < 30;  b : t / 30 = 0 ∧ t % 30 = t ∧ (30 + t) / 30 = 1 ∧ (30 + t) % 30 = t
    --> ⊢ … = ibc (C.acg c) (C.acv c 0 0) (C.acv c 0 1) (C.acv c 1 0) t (if C.acv c 0 1 < n ∧ t / 4 < 7 then -(↑(C.ace c (C.acv c 0 1) (t / 4)) - 8 + (↑(C.ace c (t / 4) (C.acv c 0 1)) - 8)) / 2 else 0) * (II R) ((mono fun a b => ↑(C.ace c a b) - 8 + ↑(ibup (C.acv c 0 1) t a b) + -↑(ibdn (C.acg c) (C.acv c 0 0) (C.acv c 0 1) t a b)) * (Ψ x * oper (ibv (C.acg c) (C.acv c 0 0) (C.acv c 0 1) (C.acv c 1 0) t) (C.acv c 1 1) (Ψ y)))
    all_goals simp only [H.bc_eq, H.bup_eq, H.bdn_eq, H.bg_eq, symb, H.bv_eq, H.slope_eq, a, b, bl, show ∀ k f, oper 7 k f = f from fun _ _ => rfl,
      Nat.reduceEqDiff, Nat.reduceSub, if_true, if_false, Nat.cast_add, r, one_mul, mul_assoc]
  rw [sum_range_succ, sum_range_one, H.bcnt_eq, H.bcnt_eq]
  simp only [a, if_true, one_ne_zero, if_false, sum_range_one]
  simp only [← pair_mul_right _ (C.bc (2 * c + 1) _)]; rw [← pair_sum_right]; simp only [odd]
  --> ⊢ ((C.bc (2 * c + 0) 0 * pair C.dim (C.bmat (2 * c + 0)) fun x y => (II R) (symb (fun i j => ↑(C.bup (2 * c + 0) 0 i j) - ↑(C.bdn (2 * c + 0) 0 i j) - 8) (C.bv (2 * c + 0) 0) (C.bg (2 * c + 0)) (Ψ x) (Ψ y))) + pair C.dim (C.bmat (2 * c + 1)) fun x y => -(M x y + C.bsign c * M y x)) = 4 * pair C.dim (C.aout c) M
  have even : (fun x y => II R (symb (fun i j => (C.bup (2 * c + 0) 0 i j : ℝ) - C.bdn (2 * c + 0) 0 i j - 8) (C.bv (2 * c + 0) 0) (C.bg (2 * c + 0)) (Ψ x) (Ψ y))) = M := by
    funext x y; simp only [hM, MM, H.bup_eq, H.bdn_eq, H.bg_eq, symb, H.bv_eq, a, if_true]; /-> x y : ℕ  ⊢ (II R) ((mono fun i j => ↑(C.ace c i j + 0) - ↑0 - 8) * bl (C.acg c) (C.acv c 0 0) (C.acv c 0 1) (C.acv c 1 0) (C.acv c 1 1) (Ψ x) (Ψ y)) = (II R) ((mono fun i j => ↑(C.ace c i j) - 8) * bl (C.acg c) (C.acv c 0 0) (C.acv c 0 1) (C.acv c 1 0) (C.acv c 1 1) (Ψ x) (Ψ y)) -/ simp
  have s2 : C.bsign c * C.bsign c = 1 := by rw [H.bsign_eq]; /-> ⊢ ((if C.acg c = 1 ∨ nterm (C.acv c 0 0) = nterm (C.acv c 1 0) then -1 else 1) * if C.acg c = 1 ∨ nterm (C.acv c 0 0) = nterm (C.acv c 1 0) then -1 else 1) = 1 -/ split_ifs <;> norm_num
  have anti : ∀ T : ℕ → ℕ → ℝ, (∀ x y, T x y + T y x = 0) → ∑ x ∈ range C.dim, ∑ y ∈ range C.dim, T x y = 0 := fun T h => by
    --> T : ℕ → ℕ → ℝ;  h : ∀ (x y : ℕ), T x y + T y x = 0  ⊢ ∑ x ∈ range C.dim, ∑ y ∈ range C.dim, T x y = 0
    have : ∑ x ∈ range C.dim, ∑ y ∈ range C.dim, (T x y + T y x) = 0 := by simp [h]
    simp only [sum_add_distrib] at this; /-> this : ∑ x ∈ range C.dim, ∑ x_1 ∈ range C.dim, T x x_1 + ∑ x ∈ range C.dim, ∑ x_1 ∈ range C.dim, T x_1 x = 0 -/ linarith [sum_comm (s := range C.dim) (t := range C.dim) (f := T)]
  rw [even, ← sub_eq_zero]
  --> ⊢ (C.bc (2 * c + 0) 0 * pair C.dim (C.bmat (2 * c + 0)) M + …) - 4 * pair C.dim (C.aout c) M = 0
  simp only [pair, H.bmat_eq, H.bc_eq, a, if_true, one_ne_zero, if_false, one_mul, mul_sum, ← sum_add_distrib, ← sum_sub_distrib]
  --> ⊢ ∑ x ∈ range C.dim, ∑ x_1 ∈ range C.dim, (2 * (C.aout c x x_1 - C.bsign c * C.aout c x_1 x) * M x x_1 + -(C.aout c x x_1 + C.bsign c * C.aout c x_1 x) * -(M x x_1 + C.bsign c * M x_1 x) - 4 * (C.aout c x x_1 * M x x_1)) = 0
  exact anti _ fun x y => by linear_combination (C.aout c x y * M x y + C.aout c y x * M y x) * s2

lemma raw_rows {r} (hr : r < C.arows) : ∑ t ∈ range (C.acnt r), C.ac r t * pair C.dim (C.amat r)
      (fun x y => II R (symb (fun i j => (C.aup r t i j : ℝ) - C.adn r t i j - 8) (C.av r t) (C.ag r) (Ψ x) (Ψ y))) =
    C.rawk r * pair C.dim (C.amat r) (RM R Ψ (C.rawe r) (C.rawv r) (C.ag r)) := by
  rw [H.acnt_eq]; split_ifs with hl
  --> hl : C.live r = 0
  --> ⊢ (∑ x ∈ range 0, C.ac r x * pair C.dim (C.amat r) fun x_1 y => (II R) (symb (fun i j => ↑(C.aup r x i j) - ↑(C.adn r x i j) - 8) (C.av r x) (C.ag r) (Ψ x_1) (Ψ y))) = …
  · rw [H.live_eq] at hl
    --> hl : (if C.rawk r = 0 ∨ ∑ x ∈ range C.dim, ∑ y ∈ range C.dim, |C.amat r x y| = 0 then 0 else 1) = 0
    simp only [ite_eq_left_iff, one_ne_zero, imp_false, not_not] at hl
    --> hl : C.rawk r = 0 ∨ ∑ x ∈ range C.dim, ∑ y ∈ range C.dim, |C.amat r x y| = 0
    rw [sum_range_zero, eq_comm, mul_eq_zero]
    --> ⊢ C.rawk r = 0 ∨ pair C.dim (C.amat r) (RM R Ψ (C.rawe r) (C.rawv r) (C.ag r)) = 0
    exact hl.imp id fun h2 => sum_eq_zero fun x hx => sum_eq_zero fun y hy => mul_eq_zero_of_left (abs_eq_zero.1
      ((sum_eq_zero_iff_of_nonneg fun _ _ => abs_nonneg _).1 ((sum_eq_zero_iff_of_nonneg fun _ _ => by positivity).1 h2 x hx) y hy)) _
  --> hl : ¬C.live r = 0
  --> ⊢ (∑ x ∈ range (C.nside r 6 * C.nside r 4 * nterm (C.rawv r 2 0) * nterm (C.rawv r 0 0)), C.ac r x * pair C.dim (C.amat r) fun x_1 y => (II R) (symb (fun i j => ↑(C.aup r x i j) - ↑(C.adn r x i j) - 8) (C.av r x) (C.ag r) (Ψ x_1) (Ψ y))) = …
  obtain ⟨hv, h0, h2⟩ := (H.rawok r hr).resolve_left hl
  --> hv : ∀ s < 8, C.rawv r s 1 < 7 ∨ ¬C.rawv r s 0 < 7;  h0 : nterm (C.rawv r 0 0) = nterm (C.rawv r 1 0)
  --> h2 : nterm (C.rawv r 2 0) = nterm (C.rawv r 3 0)
  simp only [← pair_mul_right]; rw [← pair_sum_right]; congr 1; funext x y
  --> x y : ℕ
  --> ⊢ ∑ q ∈ …, C.ac r q * (II R) (symb (fun i j => ↑(C.aup r q i j) - ↑(C.adn r q i j) - 8) (C.av r q) (C.ag r) (Ψ x) (Ψ y)) = C.rawk r * RM R Ψ (C.rawe r) (C.rawv r) (C.ag r) x y
  simp only [RM, ← II_cst, ← map_sum]; congr 1
  --> ⊢ ∑ x_1 ∈ …, cst (C.ac r x_1) * symb (fun i j => ↑(C.aup r x_1 i j) - ↑(C.adn r x_1 i j) - 8) (C.av r x_1) (C.ag r) (Ψ x) (Ψ y) = cst (C.rawk r) * raw (C.rawe r) (C.rawv r) (C.ag r) (Ψ x) (Ψ y)
  rw [raw, dotp_expand _ _ (hv 0 (by omega)) (hv 1 (by omega)) h0, dotp_expand _ _ (hv 2 (by omega)) (hv 3 (by omega)) h2,
    sides_expand _ _ _ _ (hv 4 (by omega)) (hv 6 (by omega)), ← H.nside_eq, ← H.nside_eq]
  simp only [sum_mul]; simp only [mul_sum]; rw [← sum_four]
  refine sum_lt fun t _ => ?_
  --> t : ℕ;  x✝ : t < C.nside r 6 * C.nside r 4 * nterm (C.rawv r 2 0) * nterm (C.rawv r 0 0)  ⊢ (long)
  have e : ∀ p q s : ℝ, p + 8 - (2 * q + 2 * s) - 8 = p + -2 * q + -2 * s := by intros; /-> ⊢ p✝ + 8 - (2 * q✝ + 2 * s✝) - 8 = p✝ + -2 * q✝ + -2 * s✝ -/ ring
  simp only [H.ac_eq, H.aup_eq, H.adn_eq, symb, H.av_eq, H.part_eq, Nat.reduceMul, Nat.reduceAdd, Nat.reduceEqDiff, if_true, if_false,
    Nat.cast_add, Nat.cast_mul, Nat.cast_ofNat, hit_cast, e, mono_add, map_mul]
  ring

theorem identity : ∑ r ∈ range C.arows, C.rawk r * pair C.dim (C.amat r) (RM R Ψ (C.rawe r) (C.rawv r) (C.ag r)) = 0 := by
  rw [← sum_lt fun r hr => raw_rows H F hr, stage_a H F]
  --> ⊢ ∑ c ∈ range C.akm, pair C.dim (C.aout c) (MM R Ψ (C.ace c) (C.acv c) (C.acg c)) = 0
  have b := (stage_b H F).trans (sum_eq_zero fun c hc => vanishes H F (mem_range.1 hc))
  --> b : (∑ r ∈ range C.brows, ∑ t ∈ range (C.bcnt r), C.bc r t * pair C.dim (C.bmat r) fun x y => (II R) (symb (fun i j => ↑(C.bup r t i j) - ↑(C.bdn r t i j) - 8) (C.bv r t) (C.bg r) (Ψ x) (Ψ y))) = 0
  have two : ∀ T : ℕ → ℝ, ∑ r ∈ range (C.akm * 2), T r = ∑ c ∈ range C.akm, ∑ k ∈ range 2, T (2 * c + k) := fun T => by
    --> T : ℕ → ℝ  ⊢ ∑ r ∈ range (C.akm * 2), T r = ∑ c ∈ range C.akm, ∑ k ∈ range 2, T (2 * c + k)
    rw [← sum_divmod]; /-> ⊢ ∑ r ∈ range (C.akm * 2), T r = ∑ t ∈ range (C.akm * 2), T (2 * (t / 2) + t % 2) -/ simp only [Nat.div_add_mod]
  rw [H.brows_eq, two, sum_lt fun c _ => parts_rows H F c, ← mul_sum] at b
  --> b : 4 * ∑ i ∈ range C.akm, pair C.dim (C.aout i) (MM R Ψ (C.ace i) (C.acv i) (C.acg i)) = 0
  linarith
end

/-! ## The products are squares, the centrifugal inequality, the pair Hamiltonian and a tiny remainder -/

lemma act_congr {σ τ : Prm} (h : ∀ i < n, σ.p i = τ.p i) : σ = τ := by
  have : σ.p = τ.p := Equiv.ext fun i => (lt_or_ge i n).elim (h i) fun hi => by rw [σ.fix i hi, τ.fix i hi]
  cases σ; cases τ; simp only at this; subst this; /-> p✝ : Equiv.Perm ℕ;  fix✝¹ fix✝ : ∀ (i : ℕ), n ≤ i → p✝ i = i;  h : ∀ i < n, { p := p✝, fix := fix✝¹ }.p i = { p := p✝, fix := fix✝ }.p i  ⊢ { p := p✝, fix := fix✝¹ } = { p := p✝, fix := fix✝ } -/ rfl
lemma PP_sw (G : Shared) : PP G psw = sw01 := act_congr fun i hi => by
  --> ⊢ (PP G psw).p i = sw01.p i
  rw [PP_apply G G.sw.1, G.sw.2 i hi]; /-> ⊢ swapn 0 1 i = sw01.p i -/ exact (Equiv.swap_apply_def _ _ _).symm
lemma PP_mul (G : Shared) {s t} (hs : s < nperm) (ht : t < nperm) (f) : act (PP G s) (act (PP G t) f) = act (PP G (pmul s t)) f :=
  act_act (fun i hi => by simp only [PP_apply, hs, ht, (G.mul s hs t ht).1, (G.mul s hs t ht).2.2 i hi]) f
lemma sum_pmul {M} [AddCommMonoid M] (G : Shared) {s} (hs : s < nperm) (T : ℕ → M) : ∑ t ∈ range nperm, T (pmul s t) = ∑ t ∈ range nperm, T t :=
  sum_reindex _ (pmul (pinv s)) (fun t ht => ⟨(G.mul s hs t ht).1, (G.mul s hs t ht).2.1⟩) T
def avg (G : Shared) (m i : ℕ) (T : Ten) : Ten := ∑ g ∈ range nperm, rfun m i g • actT (PP G g) T
lemma Bf_avg (G : Shared) (R κ) {m i j} (hi : i < dmu m) (hj : j < dmu m) (T U) :
    Bf R κ (avg G m i T) (avg G m j U) = ∑ k ∈ range nperm, corr m i j k * Bf R κ T (actT (PP G k) U) := by
  simp only [avg, (Bf_bil R κ).sum, corr, hi, hj, and_self, if_true, sum_mul]
  --> ⊢ ∑ p ∈ range nperm, ∑ q ∈ range nperm, rfun m i p * rfun m j q * Bf R κ (actT (PP G p) T) (actT (PP G q) U) = ∑ x ∈ range nperm, ∑ i_1 ∈ range nperm, rfun m i i_1 * rfun m j (pmul i_1 x) * Bf R κ T (actT (PP G x) U)
  conv_rhs => rw [sum_comm]
  --> ⊢ … = ∑ y ∈ range nperm, ∑ x ∈ range nperm, rfun m i y * rfun m j (pmul y x) * Bf R κ T (actT (PP G x) U)
  refine sum_lt fun g hg => ?_
  --> g : ℕ;  hg : g < nperm
  --> ⊢ ∑ q ∈ range nperm, rfun m i g * rfun m j q * Bf R κ (actT (PP G g) T) (actT (PP G q) U) = ∑ x ∈ range nperm, rfun m i g * rfun m j (pmul g x) * Bf R κ T (actT (PP G x) U)
  rw [← sum_pmul G hg]
  --> ⊢ ∑ t ∈ range nperm, rfun m i g * rfun m j (pmul g t) * Bf R κ (actT (PP G g) T) (actT (PP G (pmul g t)) U) = …
  refine sum_lt fun k hk => ?_
  --> k : ℕ;  hk : k < nperm
  --> ⊢ rfun m i g * rfun m j (pmul g k) * Bf R κ (actT (PP G g) T) (actT (PP G (pmul g k)) U) = rfun m i g * rfun m j (pmul g k) * Bf R κ T (actT (PP G k) U)
  rw [← Bf_act R κ (PP G g) T]; congr 2; funext a b; /-> a b : Fin 3  ⊢ actT (PP G (pmul g k)) U a b = actT (PP G g) (actT (PP G k) U) a b -/ exact (PP_mul G hg hk _).symm

def Cert.atom (C : Cert) (a : ℕ) : SF → Ten := ten (C.ate a) (C.atv a) (C.atg a)
def BL (R : ℝ) (f h : SF) : ℝ := II R (LL 0 1 f * LL 0 1 h + LL 0 2 f * LL 0 2 h + LL 1 2 f * LL 1 2 h - cst 8 * (f * h))
lemma BL_bil (R) : Bil (BL R) := by apply bil_of <;> intros <;> simp only [LL_add, LL_mul, LL_cst] <;> ring
/-- The Hamiltonian of the pair 0, 1 with polynomial potentials, less its share of the bound. -/
def BB (R : ℝ) (f h : SF) : ℝ := ∑ r ∈ range 13, (pota r * II R (uu 0 1 ^ r * (f * h)) + potb r * II R (uu 0 1 ^ r * (f * act sw01 h)))
  + kq * II R (∑ c, DD c f * DD c h) + eps * II R (JJ f h)
lemma mul_bil (R m) : Bil fun f h => II R (m * (f * h)) := by apply bil_of <;> intros <;> ring
lemma BB_eq (R f h) : BB R f h = II R ((∑ r ∈ range 13, cst (pota r) * uu 0 1 ^ r) * (f * h) + (∑ r ∈ range 13, cst (potb r) * uu 0 1 ^ r) * (f * act sw01 h))
    + kq * II R (∑ c, DD c f * DD c h) + eps * II R (JJ f h) := by
  simp only [BB, map_add, sum_mul, map_sum, mul_assoc, II_cst, sum_add_distrib]
lemma BB_bil (R) : Bil (BB R) := by
  have a : ∀ A B : SF, Bil fun f h => II R (A * (f * h) + B * (f * act sw01 h)) := fun A B => by
    --> A B : SF  ⊢ Bil fun f h => (II R) (A * (f * h) + B * (f * (act sw01) h))
    apply bil_of <;> intros <;> (try simp only [map_add, map_mul, act_cst]) <;> ring
  have b : Bil fun f h => II R (∑ c, DD c f * DD c h) := by
    apply bil_of <;> intros <;> simp only [map_add, DD_mul, show ∀ c r, DD c (cst r) = 0 by simp [DD], Fin.sum_univ_three] <;> ring
  constructor <;> intros <;> simp only [BB_eq]
  --> f✝ f'✝ g✝ : SF  ⊢ (long)
  · rw [(a _ _).left, b.left, (JJ_bil R).left]; ring
  --> f✝ g✝ g'✝ : SF  ⊢ (long)
  · rw [(a _ _).right, b.right, (JJ_bil R).right]; ring

section
variable {G : Shared} {C : Cert} (H : C.OK) {R : ℝ} {Ψ : ℕ → SF} (F : Fam G R C.dim C.rep Ψ)
include H F
lemma gram_entry (κ T) {p t i} (hp : p < C.norb) (ht : t < C.ocols p) (hi : i < dmu (C.bmu (C.cblk p t))) :
    Bf R κ (avg G (C.bmu (C.cblk p t)) i T) (avg G (C.bmu (C.cblk p t)) (C.cfun p t) (C.atom (C.oat p) (Ψ (C.cal p t)))) =
    ∑ j ∈ range (C.osize p), ∑ y ∈ range C.dim, C.U p t i j y * Bf R κ T (C.atom (C.oat p + j) (Ψ y)) := by
  obtain ⟨-, -, ha, hf, hz⟩ := H.cols p hp t ht
  --> ha : C.cal p t < C.dim;  hf : C.cfun p t < dmu (C.bmu (C.cblk p t))
  --> hz : ∀ i < dmu (C.bmu (C.cblk p t)), ∀ k < nperm, C.oimg p k < C.osize p ∨ corr (C.bmu (C.cblk p t)) i (C.cfun p t) k = 0
  have split : ∀ S : ℕ → ℝ, (∀ k < nperm, C.oimg p k < C.osize p ∨ S k = 0) →
      ∑ k ∈ range nperm, S k = ∑ j ∈ range (C.osize p), ∑ q ∈ range (C.ncoset p), S (C.cosets p (j * C.ncoset p + q)) := fun S hS => by
    --> S : ℕ → ℝ;  hS : ∀ k < nperm, C.oimg p k < C.osize p ∨ S k = 0
    --> ⊢ ∑ k ∈ range nperm, S k = ∑ j ∈ range (C.osize p), ∑ q ∈ range (C.ncoset p), S (C.cosets p (j * C.ncoset p + q))
    trans ∑ j ∈ range (C.osize p), ∑ k ∈ (range nperm).filter (C.oimg p · = j), S k
    --> ⊢ ∑ k ∈ range nperm, S k = ∑ j ∈ range (C.osize p), ∑ k ∈ range nperm with C.oimg p k = j, S k
    · simp only [sum_filter]; rw [sum_comm]
      --> ⊢ ∑ k ∈ range nperm, S k = ∑ y ∈ range nperm, ∑ x ∈ range (C.osize p), if C.oimg p y = x then S y else 0
      exact sum_lt fun k hk => by rcases hS k hk with h | h <;> simp [h]
    --> ⊢ ∑ j ∈ range (C.osize p), ∑ k ∈ range nperm with C.oimg p k = j, S k = …
    refine sum_lt fun j hj => ?_
    --> j : ℕ;  hj : j < C.osize p
    --> ⊢ ∑ k ∈ range nperm with C.oimg p k = j, S k = ∑ q ∈ range (C.ncoset p), S (C.cosets p (j * C.ncoset p + q))
    obtain ⟨c1, c2⟩ := H.coset p hp j hj
    --> c1 : (∑ k ∈ range nperm, if C.oimg p k = j then 1 else 0) = C.ncoset p
    --> c2 : ∀ q < C.ncoset p, C.cosets p (j * C.ncoset p + q) < nperm ∧ C.oimg p (C.cosets p (j * C.ncoset p + q)) = j ∧ C.cosetpos p (C.cosets p (j * C.ncoset p + q)) = q
    exact (sum_enum _ _ _ (by rw [card_filter, c1]) (fun q hq => by simp [c2 q hq])
      (fun r hr s hs e => by rw [← (c2 r hr).2.2, e, (c2 s hs).2.2]) S).symm
  rw [Bf_avg G R κ hi hf, split _ fun k hk => (hz i hi k hk).imp id fun h => by rw [h, zero_mul]]
  --> ⊢ ∑ j ∈ range (C.osize p), ∑ q ∈ range (C.ncoset p), corr (C.bmu (C.cblk p t)) i (C.cfun p t) (C.cosets p (j * C.ncoset p + q)) * Bf R κ T (actT (PP G (C.cosets p (j * C.ncoset p + q))) (C.atom (C.oat p) (Ψ (C.cal p t)))) = …
  refine sum_lt fun j hj => ?_
  --> j : ℕ;  hj : j < C.osize p
  --> ⊢ ∑ q ∈ range (C.ncoset p), corr (C.bmu (C.cblk p t)) i (C.cfun p t) (C.cosets p (j * C.ncoset p + q)) * Bf R κ T (actT (PP G (C.cosets p (j * C.ncoset p + q))) (C.atom (C.oat p) (Ψ (C.cal p t)))) = ∑ y ∈ range C.dim, C.U p t i j y * Bf R κ T (C.atom (C.oat p + j) (Ψ y))
  rw [sum_lt (m := C.dim) fun y hy => by rw [H.stored p hp t ht i hi j hj y hy, H.usum_eq, sum_mul], sum_comm]
  --> ⊢ … = ∑ y ∈ range (C.ncoset p), ∑ x ∈ range C.dim, C.uterm p t i (C.cosets p (j * C.ncoset p + y)) x * Bf R κ T (C.atom (C.oat p + j) (Ψ x))
  refine sum_lt fun q hq => ?_
  --> q : ℕ;  hq : q < C.ncoset p
  --> ⊢ … = ∑ x ∈ range C.dim, C.uterm p t i (C.cosets p (j * C.ncoset p + q)) x * …
  obtain ⟨hk, hkj, -⟩ := (H.coset p hp j hj).2 q hq
  --> hk : C.cosets p (j * C.ncoset p + q) < nperm;  hkj : C.oimg p (C.cosets p (j * C.ncoset p + q)) = j
  generalize C.cosets p (j * C.ncoset p + q) = k at *
  --> k : ℕ;  hk : k < nperm;  hkj : C.oimg p k = j
  --> ⊢ corr (C.bmu (C.cblk p t)) i (C.cfun p t) k * Bf R κ T (actT (PP G k) (C.atom (C.oat p) (Ψ (C.cal p t)))) = ∑ x ∈ range C.dim, C.uterm p t i k x * …
  obtain ⟨he, hv, hg⟩ := (H.images p hp k hk).resolve_left (by omega)
  --> he : ∀ i < 7, ∀ j < 7, C.ate (C.oat p + C.oimg p k) (prm k i) (prm k j) = C.ate (C.oat p) i j
  --> hv : ∀ s < 4, ∀ e < 2, C.atv (C.oat p + C.oimg p k) s e = prm k (C.atv (C.oat p) s e)
  --> hg : C.atg (C.oat p + C.oimg p k) = C.atg (C.oat p)
  simp only [hkj, ← PP_apply G hk] at he hv hg
  --> he : ∀ i < 7, ∀ j_1 < 7, C.ate (C.oat p + j) ((PP G k).p i) ((PP G k).p j_1) = C.ate (C.oat p) i j_1
  --> hv : ∀ s < 4, ∀ e < 2, C.atv (C.oat p + j) s e = (PP G k).p (C.atv (C.oat p) s e)
  --> hg : C.atg (C.oat p + j) = C.atg (C.oat p)
  rw [Cert.atom, act_ten _ he hv, ← hg, ← Cert.atom, F.move k hk _ ha,
    lin_sum (L := fun f => Bf R κ T (C.atom (C.oat p + j) f)) fun r f g => by simp only [Cert.atom, ten_lin, (Bf_bil R κ).right]]
  --> ⊢ … * ∑ p_1 ∈ range C.dim, C.rep k p_1 (C.cal p t) * Bf R κ T (C.atom (C.oat p + j) (Ψ p_1)) = …
  simp only [H.uterm_eq, mul_sum, mul_assoc]

lemma family_nonneg {f} (hf : f < C.nfam) : 0 ≤ ∑ u ∈ range (C.fsize f), ∑ v ∈ range (u + 1), ∑ j ∈ range (C.osize (C.forb f + v)),
    (if v = u then 1 else 2) * pair C.dim (C.tile (C.forb f + u) (C.forb f + v) j)
      fun x y => Bf R (C.kap f) (C.atom (C.oat (C.forb f + u)) (Ψ x)) (C.atom (C.oat (C.forb f + v) + j) (Ψ y)) := by
  obtain ⟨ho, hk⟩ := H.fams f hf
  --> ho : C.forb f + C.fsize f ≤ C.norb
  --> hk : 0 ≤ C.kap f 0 + C.kap f 1 ∧ 0 ≤ C.kap f 0 - C.kap f 1 ∧ 0 ≤ C.kap f 0 + C.kap f 1 + 3 * C.kap f 2
  let w (o s : ℕ) : Ten := avg G (C.bmu (C.cblk o s)) (C.cfun o s) (C.atom (C.oat o) (Ψ (C.cal o s)))
  let T (o p : ℕ) := ∑ s ∈ range (C.ocols o), ∑ t ∈ range (C.ocols p),
    (if C.cblk o s = C.cblk p t then C.X (C.cblk o s) (C.cix o s) (C.cix p t) else 0) * Bf R (C.kap f) (w o s) (w p t)
  have pos : 0 ≤ ∑ u ∈ range (C.fsize f), ∑ v ∈ range (C.fsize f), T (C.forb f + u) (C.forb f + v) := by
    have := Bf_pos (posK_blocks ((range (C.fsize f)).sigma fun u => range (C.ocols (C.forb f + u))) C.nblk C.bsize C.X
      (fun p => C.cblk (C.forb f + p.1) p.2) (fun p => C.cix (C.forb f + p.1) p.2) H.psd.2 fun p hp => by
        --> p : (_ : ℕ) × ℕ;  hp : p ∈ (range (C.fsize f)).sigma fun u => range (C.ocols (C.forb f + u))
        --> ⊢ C.cblk (C.forb f + p.fst) p.snd < C.nblk ∧ C.cix (C.forb f + p.fst) p.snd < C.bsize (C.cblk (C.forb f + p.fst) p.snd)
        simp only [mem_sigma, mem_range] at hp
        --> hp : p.fst < C.fsize f ∧ p.snd < C.ocols (C.forb f + p.fst)
        have := H.cols _ (by omega) _ hp.2; exact ⟨this.1, this.2.1⟩) R hk fun p => w (C.forb f + p.1) p.2
    --> this : 0 ≤ ∑ p ∈ (range (C.fsize f)).sigma fun u => range (C.ocols (C.forb f + u)), ∑ q ∈ (range (C.fsize f)).sigma fun u => range (C.ocols (C.forb f + u)), (if C.cblk (C.forb f + p.fst) p.snd = C.cblk (C.forb f + q.fst) q.snd then C.X (C.cblk (C.forb f + p.fst) p.snd) (C.cix (C.forb f + p.fst) p.snd) (C.cix (C.forb f + q.fst) q.snd) else 0) * Bf R (C.kap f) (w (C.forb f + p.fst) p.snd) (w (C.forb f + q.fst) q.snd)
    simp only [sum_sigma] at this
    --> this : 0 ≤ ∑ x ∈ range (C.fsize f), ∑ x_1 ∈ range (C.ocols (C.forb f + x)), ∑ x_2 ∈ range (C.fsize f), ∑ x_3 ∈ range (C.ocols (C.forb f + x_2)), (if C.cblk (C.forb f + x) x_1 = C.cblk (C.forb f + x_2) x_3 then C.X (C.cblk (C.forb f + x) x_1) (C.cix (C.forb f + x) x_1) (C.cix (C.forb f + x_2) x_3) else 0) * Bf R (C.kap f) (w (C.forb f + x) x_1) (w (C.forb f + x_2) x_3)
    exact this.trans_eq (sum_lt fun u _ => sum_comm)
  have symm : ∀ o p, T o p = T p o := fun o p => sum_comm.trans (sum_lt fun t _ => sum_lt fun s _ => by
    --> o p t : ℕ;  x✝¹ : t < C.ocols p;  s : ℕ;  x✝ : s < C.ocols o
    --> ⊢ (if C.cblk o s = C.cblk p t then C.X (C.cblk o s) (C.cix o s) (C.cix p t) else 0) * Bf R (C.kap f) (w o s) (w p t) = (if C.cblk p t = C.cblk o s then C.X (C.cblk p t) (C.cix p t) (C.cix o s) else 0) * Bf R (C.kap f) (w p t) (w o s)
    rw [Bf_comm]; congr 1
    --> ⊢ … = if C.cblk p t = C.cblk o s then … else 0
    by_cases e : C.cblk o s = C.cblk p t
    --> e : C.cblk o s = C.cblk p t
    · simp only [e, H.X_eq, max_comm (C.cix o s), min_comm (C.cix o s)]
    --> e : ¬C.cblk o s = C.cblk p t
    · rw [if_neg e, if_neg (Ne.symm e)])
  rw [sum_triangle _ _ fun u v => symm _ _] at pos
  --> pos : 0 ≤ ∑ u ∈ range (C.fsize f), ∑ v ∈ range (u + 1), (if v = u then 1 else 2) * T (C.forb f + u) (C.forb f + v)
  refine pos.trans_eq (sum_lt fun u hu => sum_lt fun v hv => ?_)
  --> u : ℕ;  hu : u < C.fsize f;  v : ℕ;  hv : v < u + 1
  --> ⊢ (if v = u then 1 else 2) * T (C.forb f + u) (C.forb f + v) = …
  rw [← mul_sum]; congr 1
  --> ⊢ T (C.forb f + u) (C.forb f + v) = ∑ i ∈ range (C.osize (C.forb f + v)), pair C.dim (C.tile (C.forb f + u) (C.forb f + v) i) fun x y => Bf R (C.kap f) … (C.atom (C.oat (C.forb f + v) + i) (Ψ y))
  have hu' : C.forb f + u < C.norb := by omega
  have hv' : C.forb f + v < C.norb := by omega
  generalize C.forb f + u = o at *; generalize C.forb f + v = p at *
  --> o : ℕ;  hu' : o < C.norb;  p : ℕ;  hv' : p < C.norb
  --> ⊢ T o p = ∑ i ∈ range (C.osize p), pair C.dim (C.tile o p i) fun x y => Bf R (C.kap f) (C.atom (C.oat o) (Ψ x)) (C.atom (C.oat p + i) (Ψ y))
  simp only [fun j => funext₂ (H.tile_eq o p j), pair_sum_left]; rw [sum_comm]
  --> ⊢ T o p = ∑ y ∈ range (C.ocols o), ∑ x ∈ range (C.osize p), pair C.dim (fun x_1 y_1 => if C.cal o y = x_1 then ∑ t ∈ range (C.ocols p), if C.cblk o y = C.cblk p t then C.X (C.cblk o y) (C.cix o y) (C.cix p t) * C.U p t (C.cfun o y) x y_1 else 0 else 0) fun x_1 y => Bf R (C.kap f) (C.atom (C.oat o) (Ψ x_1)) (C.atom (C.oat p + x) (Ψ y))
  refine sum_lt fun s hs => ?_
  --> s : ℕ;  hs : s < C.ocols o
  --> ⊢ ∑ t ∈ range (C.ocols p), (if C.cblk o s = C.cblk p t then C.X (C.cblk o s) (C.cix o s) (C.cix p t) else 0) * Bf R (C.kap f) (w o s) (w p t) = ∑ x ∈ range (C.osize p), pair C.dim (fun x_1 y => if C.cal o s = x_1 then ∑ t ∈ range (C.ocols p), if C.cblk o s = C.cblk p t then C.X (C.cblk o s) (C.cix o s) (C.cix p t) * C.U p t (C.cfun o s) x y else 0 else 0) …
  obtain ⟨-, -, ha, hi, -⟩ := H.cols o hu' s hs
  --> ha : C.cal o s < C.dim;  hi : C.cfun o s < dmu (C.bmu (C.cblk o s))
  simp only [pair, ite_mul _ (Finset.sum _ _), zero_mul, sum_ite_irrel, sum_const_zero, sum_pick ha, sum_mul]; rw [sum_rot3]
  --> ⊢ … = ∑ c ∈ range (C.ocols p), ∑ a ∈ range (C.osize p), ∑ b ∈ range C.dim, (if C.cblk o s = C.cblk p c then C.X (C.cblk o s) (C.cix o s) (C.cix p c) * C.U p c (C.cfun o s) a b else 0) * Bf R (C.kap f) (C.atom (C.oat o) (Ψ (C.cal o s))) (C.atom (C.oat p + a) (Ψ b))
  refine sum_lt fun t ht => ?_
  --> t : ℕ;  ht : t < C.ocols p
  --> ⊢ … = ∑ a ∈ range (C.osize p), ∑ b ∈ range C.dim, (if C.cblk o s = C.cblk p t then C.X (C.cblk o s) (C.cix o s) (C.cix p t) * C.U p t (C.cfun o s) a b else 0) * …
  split_ifs with e
  --> e : C.cblk o s = C.cblk p t
  --> ⊢ … * Bf R (C.kap f) (w o s) (w p t) = ∑ x ∈ range (C.osize p), ∑ x_1 ∈ range C.dim, … * C.U p t (C.cfun o s) x x_1 * Bf R (C.kap f) (C.atom (C.oat o) (Ψ (C.cal o s))) (C.atom (C.oat p + x) (Ψ x_1))
  · simp only [w, e] at hi ⊢; /-> hi : C.cfun o s < dmu (C.bmu (C.cblk p t))  ⊢ C.X (C.cblk p t) (C.cix o s) (C.cix p t) * Bf R (C.kap f) (avg G (C.bmu (C.cblk p t)) (C.cfun o s) (C.atom (C.oat o) (Ψ (C.cal o s)))) (avg G (C.bmu (C.cblk p t)) (C.cfun p t) (C.atom (C.oat p) (Ψ (C.cal p t)))) = ∑ x ∈ range (C.osize p), ∑ x_1 ∈ range C.dim, C.X (C.cblk p t) (C.cix o s) (C.cix p t) * C.U p t (C.cfun o s) x x_1 * … -/ simp only [gram_entry H F _ _ hv' ht hi, mul_sum, mul_assoc]
  --> e : ¬C.cblk o s = C.cblk p t
  --> ⊢ 0 * Bf R (C.kap f) (w o s) (w p t) = ∑ x ∈ range (C.osize p), ∑ x_1 ∈ range C.dim, 0 * Bf R (C.kap f) (C.atom (C.oat o) (Ψ (C.cal o s))) (C.atom (C.oat p + x) (Ψ x_1))
  · simp

lemma squares_nonneg : 0 ≤ ∑ r ∈ range C.npair, pair C.dim (C.qm r) fun x y => Bf R (C.qk r) (C.atom (C.qa r) (Ψ x)) (C.atom (C.qb r) (Ψ y)) := by
  have enum : ∀ T : ℕ → ℕ → ℕ → ℕ → ℝ, ∑ f ∈ range C.nfam, ∑ u ∈ range (C.fsize f), ∑ v ∈ range (u + 1), ∑ j ∈ range (C.osize (C.forb f + v)), T f u v j
      = ∑ r ∈ range C.npair, T (C.pf r) (C.pu r) (C.pv r) (C.pj r) := fun T => by
    --> T : ℕ → ℕ → ℕ → ℕ → ℝ
    --> ⊢ ∑ f ∈ range C.nfam, ∑ u ∈ range (C.fsize f), ∑ v ∈ range (u + 1), ∑ j ∈ range (C.osize (C.forb f + v)), T f u v j = ∑ r ∈ range C.npair, T (C.pf r) (C.pu r) (C.pv r) (C.pj r)
    have := sum_enum ((range C.nfam).sigma fun f => (range (C.fsize f)).sigma fun u => (range (u + 1)).sigma fun v => range (C.osize (C.forb f + v)))
      C.npair (fun r => ⟨C.pf r, C.pu r, C.pv r, C.pj r⟩) (by simpa only [card_sigma, card_range] using H.pairs.1)
      (fun r hr => by have := H.pairs.2 r hr; simp only [mem_sigma, mem_range]; /-> r : ℕ;  hr : r < C.npair;  this : C.pf r < C.nfam ∧ C.pu r < C.fsize (C.pf r) ∧ C.pv r < C.pu r + 1 ∧ C.pj r < C.osize (C.forb (C.pf r) + C.pv r) ∧ C.pstart (C.forb (C.pf r) + C.pu r) + C.oat (C.forb (C.pf r) + C.pv r) + C.pj r = r  ⊢ C.pf r < C.nfam ∧ C.pu r < C.fsize (C.pf r) ∧ C.pv r < C.pu r + 1 ∧ C.pj r < C.osize (C.forb (C.pf r) + C.pv r) -/ tauto)
      (fun r hr s hs e => by
        --> r : ℕ;  hr : r < C.npair;  s : ℕ;  hs : s < C.npair
        --> e : ⟨C.pf r, ⟨C.pu r, ⟨C.pv r, C.pj r⟩⟩⟩ = ⟨C.pf s, ⟨C.pu s, ⟨C.pv s, C.pj s⟩⟩⟩  ⊢ r = s
        have a := (H.pairs.2 r hr).2.2.2.2; have b := (H.pairs.2 s hs).2.2.2.2
        --> a : C.pstart (C.forb (C.pf r) + C.pu r) + C.oat (C.forb (C.pf r) + C.pv r) + C.pj r = r
        --> b : C.pstart (C.forb (C.pf s) + C.pu s) + C.oat (C.forb (C.pf s) + C.pv s) + C.pj s = s
        simp only [Sigma.mk.injEq, heq_eq_eq] at e
        --> e : C.pf r = C.pf s ∧ C.pu r = C.pu s ∧ C.pv r = C.pv s ∧ C.pj r = C.pj s
        simp only [e] at a; omega) fun p => T p.1 p.2.1 p.2.2.1 p.2.2.2
    --> this : ∑ r ∈ range C.npair, T ⟨C.pf r, ⟨C.pu r, ⟨C.pv r, C.pj r⟩⟩⟩.fst ⟨C.pf r, ⟨C.pu r, ⟨C.pv r, C.pj r⟩⟩⟩.snd.fst ⟨C.pf r, ⟨C.pu r, ⟨C.pv r, C.pj r⟩⟩⟩.snd.snd.fst ⟨C.pf r, ⟨C.pu r, ⟨C.pv r, C.pj r⟩⟩⟩.snd.snd.snd = ∑ a ∈ (range C.nfam).sigma fun f => (range (C.fsize f)).sigma fun u => (range (u + 1)).sigma fun v => range (C.osize (C.forb f + v)), T a.fst a.snd.fst a.snd.snd.fst a.snd.snd.snd
    simpa only [sum_sigma] using this.symm
  have := sum_nonneg fun f hf => family_nonneg H F (mem_range.1 hf)
  --> this : 0 ≤ ∑ i ∈ range C.nfam, ∑ u ∈ range (C.fsize i), ∑ v ∈ range (u + 1), ∑ j ∈ range (C.osize (C.forb i + v)), (if v = u then 1 else 2) * pair C.dim (C.tile (C.forb i + u) (C.forb i + v) j) fun x y => Bf R (C.kap i) (C.atom (C.oat (C.forb i + u)) (Ψ x)) (C.atom (C.oat (C.forb i + v) + j) (Ψ y))
  rw [enum] at this
  --> this : 0 ≤ ∑ r ∈ range C.npair, (if C.pv r = C.pu r then 1 else 2) * pair C.dim (C.tile (C.forb (C.pf r) + C.pu r) (C.forb (C.pf r) + C.pv r) (C.pj r)) fun x y => Bf R (C.kap (C.pf r)) (C.atom (C.oat (C.forb (C.pf r) + C.pu r)) (Ψ x)) (C.atom (C.oat (C.forb (C.pf r) + C.pv r) + C.pj r) (Ψ y))
  refine this.trans_eq (sum_lt fun r hr => ?_)
  --> r : ℕ;  hr : r < C.npair
  --> ⊢ ((if C.pv r = C.pu r then 1 else 2) * pair C.dim (C.tile (C.forb (C.pf r) + C.pu r) (C.forb (C.pf r) + C.pv r) (C.pj r)) fun x y => Bf R (C.kap (C.pf r)) (C.atom (C.oat (C.forb (C.pf r) + C.pu r)) (Ψ x)) (C.atom (C.oat (C.forb (C.pf r) + C.pv r) + C.pj r) (Ψ y))) = …
  rw [funext₂ (H.qm_eq r), funext (H.qk_eq r)]
  --> ⊢ … = pair C.dim (fun a b => if r < C.npair then C.P r a b else C.lP ((r - C.npair) / 16 / 16 / C.nl) ((r - C.npair) / 16 / 16 % C.nl) a b) fun x y => Bf R (fun x => if r < C.npair then C.kap (C.pf r) x else C.lk ((r - C.npair) / 16 / 16 / C.nl) ((r - C.npair) / 16 / 16 % C.nl) ((r - C.npair) / 16 % 16) ((r - C.npair) % 16) x) (C.atom (C.qa r) (Ψ x)) (C.atom (C.qb r) (Ψ y))
  simp only [H.qa_eq, H.qb_eq, hr, if_true, H.P_eq, pair_mul_left]

lemma curl_expand {a b} (ha : a < C.nl) (hb : b < C.nl) (f h) :
    ∑ s ∈ range 16, ∑ t ∈ range 16, Bf R (C.lk a b s t) (C.atom (C.lat a s) f) (C.atom (C.lat b t) h) =
    BL R (mono (fun i j => C.ate (C.lat a 15) i j) * f) (mono (fun i j => C.ate (C.lat b 15) i j) * h) := by
  have at1 : ∀ a < C.nl, ∀ t < 16, ∀ f, C.atom (C.lat a t) f = fun p q =>
      mono (fun i j => C.ate (C.lat a 15) i j) * if t = 15 then (if p = 0 then 1 else 0) * (if q = 0 then 1 else 0) * f
        else rr p * if t = 14 then DD q f else uu (t / 7) (t % 7) * (ps (t / 7) q - ps (t % 7) q) * f := fun a ha t ht f => by
    --> ha✝ : a✝ < C.nl;  t : ℕ;  ht : t < 16
    --> ⊢ C.atom (C.lat a t) f = fun p q => … * if t = 15 then ((if p = 0 then 1 else 0) * if q = 0 then 1 else 0) * f else rr p * if t = 14 then (DD q) f else uu (t / 7) (t % 7) * (ps (t / 7) q - ps (t % 7) q) * f
    obtain ⟨he, hv, hg⟩ := H.latoms a ha t ht
    --> he : ∀ i < 7, ∀ j < 7, C.ate (C.lat a t) i j = C.ate (C.lat a 15) i j + if t < 14 then 2 * hit (t / 7) (t % 7) i j else 0
    --> hv : ∀ s < 4, ∀ e < 2, C.atv (C.lat a t) s e = lvec t s e
    --> hg : C.atg (C.lat a t) = if t = 14 then 1 else 0
    funext p q
    --> p q : Fin 3  ⊢ C.atom (C.lat a t) f p q = …
    rw [Cert.atom, ten, mono_congr fun i hi j hj => congrArg Nat.cast (he i hi j hj)]
    --> ⊢ ((mono fun i j => ↑(C.ate (C.lat a 15) i j + if t < 14 then 2 * hit (t / 7) (t % 7) i j else 0)) * vect (C.atv (C.lat a t) 0 0) (C.atv (C.lat a t) 0 1) p * if C.atg (C.lat a t) = 1 then gr (C.atv (C.lat a t) 3 0) (C.atv (C.lat a t) 3 1) q f else vect (C.atv (C.lat a t) 1 0) (C.atv (C.lat a t) 1 1) q * opr (C.atv (C.lat a t) 2 0) (C.atv (C.lat a t) 2 1) (C.atv (C.lat a t) 3 0) (C.atv (C.lat a t) 3 1) f) = …
    simp (disch := omega) only [hv, hg]
    --> ⊢ (… * vect (lvec t 0 0) (lvec t 0 1) p * if (if t = 14 then 1 else 0) = 1 then gr (lvec t 3 0) (lvec t 3 1) q f else vect (lvec t 1 0) (lvec t 1 1) q * opr (lvec t 2 0) (lvec t 2 1) (lvec t 3 0) (lvec t 3 1) f) = …
    obtain rfl | rfl | h : t = 15 ∨ t = 14 ∨ (t < 14 ∧ t ≠ 14 ∧ t ≠ 15 ∧ t / 7 < 7) := by omega
    · by_cases p = 0 <;> by_cases q = 0 <;> simp [lvec, vect, opr, *]
    · simp [lvec, vect, gr, rr, DD, mul_assoc]
    · simp [lvec, vect, opr, h, rr, hit_cast, mono_add, uu]; /-> ⊢ (… * mono fun i j => 2 * ind (t / 7) (t % 7) i j) * (ps 0 p - ps 1 p) * ((ps (t / 7) q - ps (t % 7) q) * f) = (mono fun i j => ↑(C.ate (C.lat a 15) i j)) * ((ps 0 p - ps 1 p) * ((mono fun i j => 2 * ind (t / 7) (t % 7) i j) * (ps (t / 7) q - ps (t % 7) q) * f)) -/ ring
  have ax : ∀ a < C.nl, ∀ f p q, ∑ t ∈ range 16, cst (C.lc a t) * (C.atom (C.lat a t) f p q - C.atom (C.lat a t) f q p) =
      LL p q (mono (fun i j => C.ate (C.lat a 15) i j) * f) := fun a ha f p q => by
    --> ha✝ : a✝ < C.nl;  p q : Fin 3
    --> ⊢ ∑ t ∈ range 16, cst (C.lc a t) * (C.atom (C.lat a t) f p q - C.atom (C.lat a t) f q p) = LL p q …
    rw [sum_lt fun t ht => by rw [at1 a ha t ht]]
    simp only [LL, DD, AddMonoidHom.sub_apply, dd_mul, dd_mono, n0, n1, sum_range_succ, sum_range_zero, H.lc_eq, sgn4, Nat.reduceDiv, Nat.reduceMod,
      Nat.reduceLT, Nat.reduceEqDiff, if_true, if_false, or_false, map_mul, map_neg, map_one, Nat.cast_one, Nat.cast_zero, map_zero]
    ring
  have k : ∀ s t T U, Bf R (C.lk a b s t) T U = II R (cst (C.lc a s) * (T 0 1 - T 1 0) * (cst (C.lc b t) * (U 0 1 - U 1 0))
      + cst (C.lc a s) * (T 0 2 - T 2 0) * (cst (C.lc b t) * (U 0 2 - U 2 0)) + cst (C.lc a s) * (T 1 2 - T 2 1) * (cst (C.lc b t) * (U 1 2 - U 2 1)))
      + if s = 15 then if t = 15 then -8 * II R (con 2 T U) else 0 else 0 := fun s t T U => by
    --> s t : ℕ;  T U : Ten
    --> ⊢ Bf R (C.lk a b s t) T U = (II R) (cst (C.lc a s) * (T 0 1 - T 1 0) * (cst (C.lc b t) * (U 0 1 - U 1 0)) + cst (C.lc a s) * (T 0 2 - T 2 0) * (cst (C.lc b t) * (U 0 2 - U 2 0)) + cst (C.lc a s) * (T 1 2 - T 2 1) * (cst (C.lc b t) * (U 1 2 - U 2 1))) + if s = 15 then if t = 15 then -8 * (II R) (con 2 T U) else 0 else 0
    simp only [Bf, sum_range_succ, sum_range_zero, zero_add]; congr 1
    --> ⊢ C.lk a b s t 0 * (II R) (con 0 T U) + C.lk a b s t 1 * (II R) (con 1 T U) = …
    · simp only [← II_cst, ← map_add]; congr 1; simp [H.lk_eq, sgn4, con, Fin.sum_univ_three]; /-> ⊢ cst (C.lc a s) * cst (C.lc b t) * (T 0 0 * U 0 0 + T 0 1 * U 0 1 + T 0 2 * U 0 2 + (T 1 0 * U 1 0 + T 1 1 * U 1 1 + T 1 2 * U 1 2) + (T 2 0 * U 2 0 + T 2 1 * U 2 1 + T 2 2 * U 2 2)) + -(cst (C.lc a s) * cst (C.lc b t) * (T 0 0 * U 0 0 + T 0 1 * U 1 0 + T 0 2 * U 2 0 + (T 1 0 * U 0 1 + T 1 1 * U 1 1 + T 1 2 * U 2 1) + (T 2 0 * U 0 2 + T 2 1 * U 1 2 + T 2 2 * U 2 2))) = … + … -/ ring
    --> ⊢ C.lk a b s t 2 * (II R) (con 2 T U) = if s = 15 then if t = 15 then -8 * (II R) (con 2 T U) else 0 else 0
    · simp [H.lk_eq, ite_and]
  simp only [k, sum_add_distrib, ← map_sum (II R), ← sum_mul_sum, ax a ha, ax b hb, sum_ite_irrel, sum_const_zero, sum_ite_eq', mem_range, Nat.reduceLT, if_true]
  rw [BL, map_sub, II_cst, neg_mul, ← sub_eq_add_neg]; congr 3
  --> ⊢ con 2 (C.atom (C.lat a 15) f) (C.atom (C.lat b 15) h) = … * f * …
  simp [at1 a ha, at1 b hb, con, Fin.sum_univ_three]

lemma curl_nonneg : 0 ≤ ∑ r ∈ range (C.nl * C.nl * 16 * 16), pair C.dim (C.qm (C.npair + r))
    fun x y => Bf R (C.qk (C.npair + r)) (C.atom (C.qa (C.npair + r)) (Ψ x)) (C.atom (C.qb (C.npair + r)) (Ψ y)) := by
  let m (a : ℕ) := mono fun i j => C.ate (C.lat a 15) i j
  let φ (p : ℕ) : SF := ∑ z ∈ range C.nl ×ˢ range C.dim, C.lU p z.1 z.2 • (m z.1 * Ψ z.2)
  have odd : ∀ p < C.bsize 0, act sw01 (φ p) = -φ p := fun p hp => by
    --> p : ℕ;  hp : p < C.bsize 0  ⊢ (act sw01) (φ p) = -φ p
    simp only [φ, sum_product, map_sum, ← sum_neg_distrib]
    --> ⊢ ∑ x ∈ range C.nl, ∑ x_1 ∈ range C.dim, (act sw01) (C.lU p x x_1 • (m x * Ψ x_1)) = ∑ x ∈ range C.nl, ∑ x_1 ∈ range C.dim, -(C.lU p x x_1 • (m x * Ψ x_1))
    conv_rhs => rw [← sum_reindex C.lsw C.lsw fun a ha => ⟨(H.lodd a ha).1, (H.lodd a ha).2.1⟩]
    --> ⊢ … = ∑ i ∈ range C.nl, ∑ x ∈ range C.dim, -(C.lU p (C.lsw i) x • (m (C.lsw i) * Ψ x))
    refine sum_lt fun a ha => ?_
    --> a : ℕ;  ha : a < C.nl
    --> ⊢ ∑ x ∈ range C.dim, (act sw01) (C.lU p a x • (m a * Ψ x)) = ∑ x ∈ range C.dim, -(C.lU p (C.lsw a) x • (m (C.lsw a) * Ψ x))
    obtain ⟨-, -, he, hu⟩ := H.lodd a ha
    --> he : ∀ i < 7, ∀ j < 7, C.ate (C.lat (C.lsw a) 15) (prm psw i) (prm psw j) = C.ate (C.lat a 15) i j
    --> hu : ∀ p < C.bsize 0, ∀ y < C.dim, ∑ x ∈ range C.dim, C.rep psw y x * C.lU p a x = -C.lU p (C.lsw a) y
    have e : act (PP G psw) (m a) = m (C.lsw a) := act_mono _ fun i hi j hj => by simp only [PP_apply G G.sw.1, he i hi j hj]
    rw [sum_lt fun x hx => by rw [← PP_sw G, smul_cst, map_mul, map_mul, act_cst, e, F.move _ G.sw.1 x hx, mul_sum, mul_sum], sum_comm]
    --> ⊢ ∑ y ∈ range C.dim, ∑ x ∈ range C.dim, cst (C.lU p a x) * (m (C.lsw a) * C.rep psw y x • Ψ y) = …
    refine sum_lt fun y hy => ?_
    --> y : ℕ;  hy : y < C.dim  ⊢ … = -(C.lU p (C.lsw a) y • (m (C.lsw a) * Ψ y))
    rw [← neg_smul, ← hu p hp y hy, sum_smul]
    --> ⊢ … = ∑ i ∈ range C.dim, (C.rep psw y i * C.lU p a i) • (m (C.lsw a) * Ψ y)
    exact sum_lt fun x _ => by simp only [smul_cst, map_mul]; /-> x : ℕ;  x✝ : x < C.dim  ⊢ cst (C.lU p a x) * (m (C.lsw a) * (cst (C.rep psw y x) * Ψ y)) = cst (C.rep psw y x) * cst (C.lU p a x) * (m (C.lsw a) * Ψ y) -/ ring
  have pos := schur (BL_bil R) (fun f h => by simp only [BL]; congr 1; ring) (H.psd.2 0 H.psd.1) φ fun y => by
    --> y : ℕ → ℝ  ⊢ 0 ≤ BL R (∑ p ∈ range (C.bsize 0), y p • φ p) (∑ p ∈ range (C.bsize 0), y p • φ p)
    simp only [BL, ← sq]
    --> ⊢ 0 ≤ (II R) (LL 0 1 … ^ 2 + LL 0 2 … ^ 2 + LL 1 2 (∑ p ∈ range (C.bsize 0), y p • φ p) ^ 2 - cst 8 * (∑ p ∈ range (C.bsize 0), y p • φ p) ^ 2)
    refine centrifugal (fun x hx => by simp [φ, smul_cst, F.supp _ x hx]) ?_
    --> ⊢ (act sw01) (∑ p ∈ range (C.bsize 0), y p • φ p) = -∑ p ∈ range (C.bsize 0), y p • φ p
    rw [map_sum, ← sum_neg_distrib]; /-> ⊢ ∑ x ∈ range (C.bsize 0), (act sw01) (y x • φ x) = ∑ x ∈ range (C.bsize 0), -(y x • φ x) -/ exact sum_lt fun p hp => by simp [smul_cst, odd p hp]
  --> pos : 0 ≤ pair (C.bsize 0) (fun i j => C.X 0 i j) fun p q => BL R (φ p) (φ q)
  refine pos.trans_eq ?_
  --> ⊢ (pair (C.bsize 0) (fun i j => C.X 0 i j) fun p q => BL R (φ p) (φ q)) = …
  trans ∑ a ∈ range C.nl, ∑ b ∈ range C.nl, ∑ s ∈ range 16, ∑ t ∈ range 16,
    pair C.dim (C.lP a b) fun x y => Bf R (C.lk a b s t) (C.atom (C.lat a s) (Ψ x)) (C.atom (C.lat b t) (Ψ y))
  --> ⊢ … = ∑ a ∈ range C.nl, ∑ b ∈ range C.nl, ∑ s ∈ range 16, ∑ t ∈ range 16, pair C.dim (C.lP a b) fun x y => Bf R (C.lk a b s t) (C.atom (C.lat a s) (Ψ x)) (C.atom (C.lat b t) (Ψ y))
  · conv_lhs => simp only [pair, φ, (BL_bil R).sum, mul_sum]; rw [sum_swap4]; simp only [sum_product]
    --> ⊢ ∑ x ∈ range C.nl, ∑ x_1 ∈ range C.dim, ∑ x_2 ∈ range C.nl, ∑ x_3 ∈ range C.dim, ∑ x_4 ∈ range (C.bsize 0), ∑ x_5 ∈ range (C.bsize 0), C.X 0 x_4 x_5 * (C.lU x_4 x x_1 * C.lU x_5 x_2 x_3 * BL R (m x * Ψ x_1) (m x_2 * Ψ x_3)) = …
    refine sum_lt fun a ha => sum_comm.trans (sum_lt fun b hb => ?_)
    --> a : ℕ;  ha : a < C.nl;  b : ℕ;  hb : b < C.nl
    --> ⊢ ∑ x ∈ range C.dim, ∑ x_1 ∈ range C.dim, ∑ x_2 ∈ range (C.bsize 0), ∑ x_3 ∈ range (C.bsize 0), C.X 0 x_2 x_3 * (C.lU x_2 a x * C.lU x_3 b x_1 * BL R (m a * Ψ x) (m b * Ψ x_1)) = …
    simp only [← pair_sum_right, curl_expand H F ha hb]
    --> ⊢ … = pair C.dim (C.lP a b) fun x y => BL R ((mono fun i j => ↑(C.ate (C.lat a 15) i j)) * Ψ x) ((mono fun i j => ↑(C.ate (C.lat b 15) i j)) * Ψ y)
    refine sum_lt fun x _ => sum_lt fun y _ => ?_
    --> x : ℕ;  x✝¹ : x < C.dim;  y : ℕ;  x✝ : y < C.dim
    --> ⊢ ∑ x_1 ∈ range (C.bsize 0), ∑ x_2 ∈ range (C.bsize 0), C.X 0 x_1 x_2 * (C.lU x_1 a x * C.lU x_2 b y * BL R (m a * Ψ x) (m b * Ψ y)) = C.lP a b x y * (fun x y => …) x y
    simp only [H.lP_eq, H.lT_eq, mul_sum, sum_mul]
    --> ⊢ … = ∑ x_1 ∈ range (C.bsize 0), ∑ i ∈ range (C.bsize 0), C.lU x_1 a x * (C.X 0 x_1 i * C.lU i b y) * …
    exact sum_lt fun p _ => sum_lt fun q _ => by simp only [m]; /-> p : ℕ;  x✝¹ : p < C.bsize 0;  q : ℕ;  x✝ : q < C.bsize 0  ⊢ C.X 0 p q * (C.lU p a x * C.lU q b y * …) = C.lU p a x * (C.X 0 p q * C.lU q b y) * BL R ((mono fun i j => ↑(C.ate (C.lat a 15) i j)) * Ψ x) ((mono fun i j => ↑(C.ate (C.lat b 15) i j)) * Ψ y) -/ ring
  --> ⊢ (∑ a ∈ range C.nl, ∑ b ∈ range C.nl, ∑ s ∈ range 16, ∑ t ∈ range 16, pair C.dim (C.lP a b) fun x y => Bf R (C.lk a b s t) (C.atom (C.lat a s) (Ψ x)) (C.atom (C.lat b t) (Ψ y))) = …
  · rw [← sum_four]; refine sum_lt fun r _ => ?_
    --> r : ℕ;  x✝ : r < C.nl * C.nl * 16 * 16
    --> ⊢ (pair C.dim (C.lP (r / 16 / 16 / C.nl) (r / 16 / 16 % C.nl)) fun x y => Bf R (C.lk (r / 16 / 16 / C.nl) (r / 16 / 16 % C.nl) (r / 16 % 16) (r % 16)) (C.atom (C.lat (r / 16 / 16 / C.nl) (r / 16 % 16)) (Ψ x)) (C.atom (C.lat (r / 16 / 16 % C.nl) (r % 16)) (Ψ y))) = …
    rw [funext₂ (H.qm_eq _), funext (H.qk_eq _)]
    simp only [H.qa_eq, H.qb_eq, show ¬ C.npair + r < C.npair by omega, if_false, Nat.add_sub_cancel_left]

lemma extras_nonpos : ∑ r ∈ range (14 + C.ndelta), pair C.dim (C.xm r) (RM R Ψ (C.xed · · r) (C.xvd · · r) (C.xg r)) ≤ 0 := by
  have id := identity H F
  --> id : ∑ r ∈ range C.arows, C.rawk r * pair C.dim (C.amat r) (RM R Ψ (C.rawe r) (C.rawv r) (C.ag r)) = 0
  rw [H.arows_eq, sum_range_add] at id
  --> id : ∑ x ∈ range (C.nq * 3), C.rawk x * pair C.dim (C.amat x) (RM R Ψ (C.rawe x) (C.rawv x) (C.ag x)) + ∑ x ∈ range (14 + C.ndelta), C.rawk (C.nq * 3 + x) * pair C.dim (C.amat (C.nq * 3 + x)) (RM R Ψ (C.rawe (C.nq * 3 + x)) (C.rawv (C.nq * 3 + x)) (C.ag (C.nq * 3 + x))) = 0
  have pos : 0 ≤ ∑ r ∈ range C.nq, pair C.dim (C.qm r) fun x y => Bf R (C.qk r) (C.atom (C.qa r) (Ψ x)) (C.atom (C.qb r) (Ψ y)) := by
    rw [H.nq_eq, sum_range_add]; /-> ⊢ 0 ≤ (∑ x ∈ range C.npair, pair C.dim (C.qm x) fun x_1 y => Bf R (C.qk x) (C.atom (C.qa x) (Ψ x_1)) (C.atom (C.qb x) (Ψ y))) + ∑ x ∈ range (C.nl * C.nl * 16 * 16), pair C.dim (C.qm (C.npair + x)) fun x_1 y => Bf R (C.qk (C.npair + x)) (C.atom (C.qa (C.npair + x)) (Ψ x_1)) (C.atom (C.qb (C.npair + x)) (Ψ y)) -/ exact add_nonneg (squares_nonneg H F) (curl_nonneg H F)
  have fin : ∀ {a b c d : ℝ}, a + b = 0 → 0 ≤ c → c = a → d = b → d ≤ 0 := by intros; /-> a✝³ : a✝⁴ + b✝ = 0;  a✝² : 0 ≤ c✝;  a✝¹ : c✝ = a✝⁴;  a✝ : d✝ = b✝  ⊢ d✝ ≤ 0 -/ linarith
  refine fin id pos ?_ (sum_lt fun r _ => ?_)
  --> ⊢ (∑ r ∈ range C.nq, pair C.dim (C.qm r) fun x y => Bf R (C.qk r) (C.atom (C.qa r) (Ψ x)) (C.atom (C.qb r) (Ψ y))) = ∑ x ∈ range (C.nq * 3), C.rawk x * pair C.dim (C.amat x) (RM R Ψ (C.rawe x) (C.rawv x) (C.ag x))
  · simp only [Bf, pair_sum_right, pair_mul_right]; rw [← sum_divmod]
    --> ⊢ (∑ t ∈ range (C.nq * 3), C.qk (t / 3) (t % 3) * pair C.dim (C.qm (t / 3)) fun x y => (II R) (con (t % 3) (C.atom (C.qa (t / 3)) (Ψ x)) (C.atom (C.qb (t / 3)) (Ψ y)))) = …
    refine sum_lt fun r hr => ?_
    --> r : ℕ;  hr : r < C.nq * 3
    --> ⊢ (C.qk (r / 3) (r % 3) * pair C.dim (C.qm (r / 3)) fun x y => (II R) (con (r % 3) (C.atom (C.qa (r / 3)) (Ψ x)) (C.atom (C.qb (r / 3)) (Ψ y)))) = C.rawk r * pair C.dim (C.amat r) (RM R Ψ (C.rawe r) (C.rawv r) (C.ag r))
    rw [funext₂ (H.rawe_eq _), funext₂ (H.rawv_eq _), funext₂ (H.amat_eq _)]
    --> ⊢ … = C.rawk r * pair C.dim (fun a b => if r < C.nq * 3 then C.qm (r / 3) a b else C.xm (r - C.nq * 3) a b) (RM R Ψ (fun a b => if r < C.nq * 3 then C.ate (C.qa (r / 3)) a b + C.ate (C.qb (r / 3)) a b else C.xed a b (r - C.nq * 3)) (fun a b => if r < C.nq * 3 then C.qv (C.qa (r / 3)) (C.qb (r / 3)) (r % 3) a b else C.xvd a b (r - C.nq * 3)) (C.ag r))
    simp only [H.rawk_eq, H.ag_eq, hr, if_true]
    --> ⊢ … = C.qk (r / 3) (r % 3) * pair C.dim (fun a b => C.qm (r / 3) a b) (RM R Ψ (fun a b => …) (fun a b => …) (if r % 3 = 0 ∧ C.atg (C.qa (r / 3)) = 1 ∧ C.atg (C.qb (r / 3)) = 1 then 1 else 0))
    rcases H.pairok (r / 3) (by omega) (r % 3) (by omega) with h | h
    --> h : C.qk (r / 3) (r % 3) = 0
    · simp only [h, zero_mul]
    --> h : r % 3 = 0 ∧ C.atg (C.qa (r / 3)) = 1 ∧ C.atg (C.qb (r / 3)) = 1 ∨ (¬C.atg (C.qa (r / 3)) = 1 ∨ C.qv (C.qa (r / 3)) (C.qb (r / 3)) (r % 3) 4 0 < 7) ∧ (¬C.atg (C.qb (r / 3)) = 1 ∨ C.qv (C.qa (r / 3)) (C.qb (r / 3)) (r % 3) 6 0 < 7)
    congr 2; funext x y
    --> x y : ℕ  ⊢ … = RM R Ψ … … … x y
    exact congrArg _ (con_ten _ _ _ _ _ _ _ _ (H.qv_eq _ _ _) h _ _)
  --> r : ℕ;  x✝ : r < 14 + C.ndelta
  --> ⊢ … = C.rawk (C.nq * 3 + r) * pair C.dim (C.amat (C.nq * 3 + r)) (RM R Ψ (C.rawe (C.nq * 3 + r)) (C.rawv (C.nq * 3 + r)) (C.ag (C.nq * 3 + r)))
  · rw [funext₂ (H.rawe_eq _), funext₂ (H.rawv_eq _), funext₂ (H.amat_eq _)]
    simp only [H.rawk_eq, H.ag_eq, show ¬ C.nq * 3 + r < C.nq * 3 by omega, if_false, Nat.add_sub_cancel_left, one_mul]

lemma remainder_small : -(eps * pair C.dim C.gram fun x y => II R (JJ (Ψ x) (Ψ y))) ≤
    ∑ r ∈ range C.ndelta, pair C.dim (C.xm (14 + r)) (RM R Ψ (C.xed · · (14 + r)) (C.xvd · · (14 + r)) (C.xg (14 + r))) := by
  let J (x : ℕ) := II R (JJ (Ψ x) (Ψ x))
  have a := schur (JJ_bil R) (fun f h => by rw [JJ_comm]) H.small Ψ fun y => II_nonneg R fun x => JJ_nonneg x _
  --> a : 0 ≤ pair C.dim (fun x y => eps * C.gram x y - if x = y then C.error x else 0) fun p q => (II R) (JJ (Ψ p) (Ψ q))
  have a' : ∑ x ∈ range C.dim, C.error x * J x ≤ eps * pair C.dim C.gram fun x y => II R (JJ (Ψ x) (Ψ y)) := by
    simp only [pair, sub_mul, sum_sub_distrib, ite_mul, zero_mul, mul_assoc, ← mul_sum, sub_nonneg] at a ⊢
    --> a : (∑ x ∈ range C.dim, ∑ x_1 ∈ range C.dim, if x = x_1 then C.error x * (II R) (JJ (Ψ x) (Ψ x_1)) else 0) ≤ eps * ∑ i ∈ range C.dim, ∑ i_1 ∈ range C.dim, C.gram i i_1 * (II R) (JJ (Ψ i) (Ψ i_1))
    --> ⊢ ∑ x ∈ range C.dim, C.error x * J x ≤ eps * ∑ x ∈ range C.dim, ∑ x_1 ∈ range C.dim, C.gram x x_1 * (II R) (JJ (Ψ x) (Ψ x_1))
    exact le_of_eq_of_le (sum_lt fun x hx => by rw [sum_pick hx]) a
  refine (neg_le_neg a').trans (le_of_eq_of_le (b := ∑ r ∈ range C.ndelta, ∑ x ∈ range C.dim, ∑ y ∈ range C.dim,
    -(|C.delta r x y| / 2 * J x + |C.delta r x y| / 2 * J y)) ?_ ?_)
  --> ⊢ -∑ x ∈ range C.dim, C.error x * J x = ∑ r ∈ range C.ndelta, ∑ x ∈ range C.dim, ∑ y ∈ range C.dim, -(|C.delta r x y| / 2 * J x + |C.delta r x y| / 2 * J y)
  · simp only [H.error_eq, sum_neg_distrib, sum_div, sum_mul]; rw [sum_comm]; congr 1
    --> ⊢ ∑ y ∈ range C.ndelta, ∑ x ∈ range C.dim, ∑ i ∈ range C.dim, (|C.delta y x i| + |C.delta y i x|) / 2 * J x = ∑ x ∈ range C.ndelta, ∑ x_1 ∈ range C.dim, ∑ x_2 ∈ range C.dim, (|C.delta x x_1 x_2| / 2 * J x_1 + |C.delta x x_1 x_2| / 2 * J x_2)
    refine sum_lt fun r _ => ?_
    --> r : ℕ;  x✝ : r < C.ndelta
    --> ⊢ ∑ x ∈ range C.dim, ∑ i ∈ range C.dim, (|C.delta r x i| + |C.delta r i x|) / 2 * J x = ∑ x ∈ range C.dim, ∑ x_1 ∈ range C.dim, (|C.delta r x x_1| / 2 * J x + |C.delta r x x_1| / 2 * J x_1)
    simp only [add_div, add_mul, sum_add_distrib]; congr 1; /-> ⊢ ∑ x ∈ range C.dim, ∑ x_1 ∈ range C.dim, |C.delta r x_1 x| / 2 * J x = ∑ x ∈ range C.dim, ∑ x_1 ∈ range C.dim, |C.delta r x x_1| / 2 * J x_1 -/ exact sum_comm
  --> ⊢ ∑ r ∈ range C.ndelta, ∑ x ∈ range C.dim, ∑ y ∈ range C.dim, -(|C.delta r x y| / 2 * J x + |C.delta r x y| / 2 * J y) ≤ …
  refine sum_le_sum fun r hr => sum_le_sum fun x _ => sum_le_sum fun y _ => ?_
  --> r : ℕ;  hr : r ∈ range C.ndelta;  x : ℕ;  x✝¹ : x ∈ range C.dim;  y : ℕ;  x✝ : y ∈ range C.dim
  --> ⊢ … ≤ C.xm (14 + r) x y * RM R Ψ (fun x1 x2 => C.xed x1 x2 (14 + r)) (fun x1 x2 => C.xvd x1 x2 (14 + r)) (C.xg (14 + r)) x y
  obtain ⟨hv, he⟩ := H.bounded r (mem_range.1 hr)
  --> hv : ∀ s < 8, C.xvd s 1 (14 + r) < 7 ∨ ¬C.xvd s 0 (14 + r) < 7
  --> he : ∀ i < 7, ∀ j < 7, C.xhit (14 + r) 0 i j + C.xhit (14 + r) 1 i j + C.xhit (14 + r) 2 i j + C.xhit (14 + r) 3 i j + C.xhit (14 + r) 4 i j + C.xhit (14 + r) 6 i j ≤ C.xed i j (14 + r)
  simp only [H.xhit_eq] at he
  --> he : ∀ i < 7, ∀ j < 7, hit (C.xvd 0 0 (14 + r)) (C.xvd 0 1 (14 + r)) i j + hit (C.xvd 1 0 (14 + r)) (C.xvd 1 1 (14 + r)) i j + hit (C.xvd 2 0 (14 + r)) (C.xvd 2 1 (14 + r)) i j + hit (C.xvd 3 0 (14 + r)) (C.xvd 3 1 (14 + r)) i j + hit (C.xvd 4 0 (14 + r)) (C.xvd 4 1 (14 + r)) i j + hit (C.xvd 6 0 (14 + r)) (C.xvd 6 1 (14 + r)) i j ≤ C.xed i j (14 + r)
  have b := fun z => abs_le.1 (raw_bound (e := (C.xed · · (14 + r))) (v := (C.xvd · · (14 + r))) hv he (C.xg (14 + r)) (Ψ x) (Ψ y) z)
  --> b : ∀ (z : Conf), -(((ev z) (JJ (Ψ x) (Ψ x)) + (ev z) (JJ (Ψ y) (Ψ y))) / 2) ≤ (ev z) (raw (fun x1 x2 => C.xed x1 x2 (14 + r)) (fun x1 x2 => C.xvd x1 x2 (14 + r)) (C.xg (14 + r)) (Ψ x) (Ψ y)) ∧ (ev z) (raw (fun x1 x2 => C.xed x1 x2 (14 + r)) (fun x1 x2 => C.xvd x1 x2 (14 + r)) (C.xg (14 + r)) (Ψ x) (Ψ y)) ≤ ((ev z) (JJ (Ψ x) (Ψ x)) + (ev z) (JJ (Ψ y) (Ψ y))) / 2
  have j : (J x + J y) / 2 = II R (cst (1 / 2) * (JJ (Ψ x) (Ψ x) + JJ (Ψ y) (Ψ y))) := by rw [II_cst, map_add]; simp only [J]; /-> ⊢ ((II R) (JJ (Ψ x) (Ψ x)) + (II R) (JJ (Ψ y) (Ψ y))) / 2 = 1 / 2 * ((II R) (JJ (Ψ x) (Ψ x)) + (II R) (JJ (Ψ y) (Ψ y))) -/ ring
  have m : |RM R Ψ (C.xed · · (14 + r)) (C.xvd · · (14 + r)) (C.xg (14 + r)) x y| ≤ (J x + J y) / 2 := by
    rw [abs_le, j, ← map_neg]
    --> ⊢ (II R) (-(cst (1 / 2) * (JJ (Ψ x) (Ψ x) + JJ (Ψ y) (Ψ y)))) ≤ … ∧ RM R Ψ (fun x1 x2 => C.xed x1 x2 (14 + r)) (fun x1 x2 => C.xvd x1 x2 (14 + r)) (C.xg (14 + r)) x y ≤ (II R) (cst (1 / 2) * (JJ (Ψ x) (Ψ x) + JJ (Ψ y) (Ψ y)))
    constructor <;> refine II_mono R fun z => ?_ <;> simp only [map_neg, map_mul, map_add, ev_cst] <;> linarith [(b z).1, (b z).2]
  simp only [H.xm_eq, show ¬ 14 + r < 13 by omega, show ¬ 14 + r = 13 by omega, if_false, Nat.add_sub_cancel_left]
  --> ⊢ … ≤ C.delta r x y * …
  refine neg_le_of_abs_le ?_
  --> ⊢ |…| ≤ |C.delta r x y| / 2 * J x + |C.delta r x y| / 2 * J y
  rw [abs_mul]; /-> ⊢ |C.delta r x y| * |…| ≤ … -/ linarith [mul_le_mul_of_nonneg_left m (abs_nonneg (C.delta r x y))]

theorem certificate : 0 ≤ pair C.dim C.gram fun x y => BB R (Ψ x) (Ψ y) := by
  have a := extras_nonpos H F; have b := remainder_small H F
  --> a : ∑ r ∈ range (14 + C.ndelta), pair C.dim (C.xm r) (RM R Ψ (fun x1 x2 => C.xed x1 x2 r) (fun x1 x2 => C.xvd x1 x2 r) (C.xg r)) ≤ 0
  --> b : -(eps * pair C.dim C.gram fun x y => (II R) (JJ (Ψ x) (Ψ y))) ≤ ∑ r ∈ range C.ndelta, pair C.dim (C.xm (14 + r)) (RM R Ψ (fun x1 x2 => C.xed x1 x2 (14 + r)) (fun x1 x2 => C.xvd x1 x2 (14 + r)) (C.xg (14 + r)))
  rw [sum_range_add, sum_range_succ] at a
  --> a : ∑ x ∈ range 13, pair C.dim (C.xm x) (RM R Ψ (fun x1 x2 => C.xed x1 x2 x) (fun x1 x2 => C.xvd x1 x2 x) (C.xg x)) + pair C.dim (C.xm 13) (RM R Ψ (fun x1 x2 => C.xed x1 x2 13) (fun x1 x2 => C.xvd x1 x2 13) (C.xg 13)) + ∑ x ∈ range C.ndelta, pair C.dim (C.xm (14 + x)) (RM R Ψ (fun x1 x2 => C.xed x1 x2 (14 + x)) (fun x1 x2 => C.xvd x1 x2 (14 + x)) (C.xg (14 + x))) ≤ 0
  have r1 : ∀ r < 14, RM R Ψ (C.xed · · r) (C.xvd · · r) (C.xg r) =
      fun x y => II R (if r = 13 then ∑ c, DD c (Ψ x) * DD c (Ψ y) else uu 0 1 ^ r * (Ψ x * Ψ y)) := fun r hr => by
    --> r : ℕ;  hr : r < 14
    --> ⊢ RM R Ψ (fun x1 x2 => C.xed x1 x2 r) (fun x1 x2 => C.xvd x1 x2 r) (C.xg r) = fun x y => (II R) (if r = 13 then ∑ c, (DD c) (Ψ x) * (DD c) (Ψ y) else uu 0 1 ^ r * (Ψ x * Ψ y))
    obtain ⟨he, hv, hg⟩ := H.objective r hr
    --> he : ∀ i < 7, ∀ j < 7, C.xed i j r = if r < 13 then 2 * r * hit 0 1 i j else 0
    --> hv : ∀ s < 8, ∀ e < 2, C.xvd s e r = if r = 13 ∧ (s = 5 ∨ s = 7) then e else 7
    --> hg : C.xg r = if r = 13 then 1 else 0
    have pw : ∀ k : ℕ, mono (fun i j => 2 * k * ind 0 1 i j) = uu 0 1 ^ k := fun k => by
      --> k : ℕ  ⊢ (mono fun i j => 2 * ↑k * ind 0 1 i j) = uu 0 1 ^ k
      induction k with
      --> ⊢ (mono fun i j => 2 * ↑0 * ind 0 1 i j) = uu 0 1 ^ 0
      | zero => simpa using mono_zero
      --> ih : (mono fun i j => 2 * ↑k * ind 0 1 i j) = uu 0 1 ^ k
      --> ⊢ (mono fun i j => 2 * ↑(k + 1) * ind 0 1 i j) = uu 0 1 ^ (k + 1)
      | succ k ih => rw [pow_succ, ← ih, uu, ← mono_add]; congr 1; funext i j; push_cast; /-> i j : ℕ  ⊢ 2 * (↑k + 1) * ind 0 1 i j = 2 * ↑k * ind 0 1 i j + 2 * ind 0 1 i j -/ ring
    funext x y
    --> x y : ℕ  ⊢ RM R Ψ (fun x1 x2 => C.xed x1 x2 r) (fun x1 x2 => C.xvd x1 x2 r) (C.xg r) x y = …
    rw [RM, raw, mono_congr fun i hi j hj => congrArg Nat.cast (he i hi j hj)]; congr 1
    --> ⊢ (mono fun i j => ↑(if r < 13 then 2 * r * hit 0 1 i j else 0)) * (sides (fun x1 x2 => C.xvd x1 x2 r) (C.xg r) (Ψ x) (Ψ y) * (dotp (C.xvd 2 0 r) (C.xvd 2 1 r) (C.xvd 3 0 r) (C.xvd 3 1 r) * dotp (C.xvd 0 0 r) (C.xvd 0 1 r) (C.xvd 1 0 r) (C.xvd 1 1 r))) = if r = 13 then ∑ c, (DD c) (Ψ x) * (DD c) (Ψ y) else uu 0 1 ^ r * (Ψ x * Ψ y)
    simp (disch := omega) only [sides, hv, hg]
    obtain rfl | h : r = 13 ∨ (r < 13 ∧ r ≠ 13) := by omega
    · simp [mono_zero, dotp, vect, gr, DD]
    · simp [h, hit_cast, pw, dotp, vect, opr]
  have k : pair C.dim (C.xm 13) (RM R Ψ (C.xed · · 13) (C.xvd · · 13) (C.xg 13)) = -(kq * pair C.dim C.gram fun x y => II R (∑ c, DD c (Ψ x) * DD c (Ψ y))) := by
    rw [r1 13 (by omega), ← neg_mul, ← pair_mul_left]; /-> ⊢ (pair C.dim (C.xm 13) fun x y => (II R) (if 13 = 13 then ∑ c, (DD c) (Ψ x) * (DD c) (Ψ y) else uu 0 1 ^ 13 * (Ψ x * Ψ y))) = pair C.dim (fun x y => -kq * C.gram x y) … -/ exact pair_congr fun x _ y _ => by simp [H.xm_eq]
  have p : ∀ r < 13, pair C.dim (C.xm r) (RM R Ψ (C.xed · · r) (C.xvd · · r) (C.xg r)) =
      -pair C.dim C.gram fun x y => pota r * II R (uu 0 1 ^ r * (Ψ x * Ψ y)) + potb r * II R (uu 0 1 ^ r * (Ψ x * act sw01 (Ψ y))) := fun r hr => by
    --> r : ℕ;  hr : r < 13
    --> ⊢ pair C.dim (C.xm r) (RM R Ψ (fun x1 x2 => C.xed x1 x2 r) (fun x1 x2 => C.xvd x1 x2 r) (C.xg r)) = -pair C.dim C.gram fun x y => pota r * (II R) (uu 0 1 ^ r * (Ψ x * Ψ y)) + potb r * (II R) (uu 0 1 ^ r * (Ψ x * (act sw01) (Ψ y)))
    simp only [r1 r (by omega), pair, H.xm_eq, hr, hr.ne, if_true, if_false, neg_mul, sum_neg_distrib]; congr 1
    --> ⊢ ∑ x ∈ range C.dim, ∑ x_1 ∈ range C.dim, (pota r * C.gram x x_1 + potb r * ∑ z ∈ range C.dim, C.gram x z * C.rep psw x_1 z) * (II R) (uu 0 1 ^ r * (Ψ x * Ψ x_1)) = ∑ x ∈ range C.dim, ∑ x_1 ∈ range C.dim, C.gram x x_1 * (pota r * (II R) (uu 0 1 ^ r * (Ψ x * Ψ x_1)) + potb r * (II R) (uu 0 1 ^ r * (Ψ x * (act sw01) (Ψ x_1))))
    refine sum_lt fun x _ => ?_
    --> x : ℕ;  x✝ : x < C.dim
    --> ⊢ ∑ x_1 ∈ range C.dim, (pota r * C.gram x x_1 + potb r * ∑ z ∈ range C.dim, C.gram x z * C.rep psw x_1 z) * (II R) (uu 0 1 ^ r * (Ψ x * Ψ x_1)) = ∑ x_1 ∈ range C.dim, C.gram x x_1 * (pota r * (II R) (uu 0 1 ^ r * (Ψ x * Ψ x_1)) + potb r * (II R) (uu 0 1 ^ r * (Ψ x * (act sw01) (Ψ x_1))))
    simp only [add_mul, mul_add, sum_add_distrib]; congr 1
    --> ⊢ ∑ x_1 ∈ range C.dim, pota r * C.gram x x_1 * (II R) (uu 0 1 ^ r * (Ψ x * Ψ x_1)) = ∑ x_1 ∈ range C.dim, C.gram x x_1 * (pota r * (II R) (uu 0 1 ^ r * (Ψ x * Ψ x_1)))
    · exact sum_lt fun y _ => by ring
    --> ⊢ ∑ x_1 ∈ range C.dim, (potb r * …) * (II R) (uu 0 1 ^ r * (Ψ x * Ψ x_1)) = ∑ x_1 ∈ range C.dim, C.gram x x_1 * (potb r * …)
    simp only [mul_sum, sum_mul]; rw [sum_comm]; refine sum_lt fun z hz => ?_
    --> z : ℕ;  hz : z < C.dim
    --> ⊢ ∑ x_1 ∈ range C.dim, potb r * (C.gram x z * C.rep psw x_1 z) * (II R) (uu 0 1 ^ r * (Ψ x * Ψ x_1)) = C.gram x z * (potb r * (II R) (uu 0 1 ^ r * (Ψ x * (act sw01) (Ψ z))))
    rw [← PP_sw G, F.move _ G.sw.1 z hz, (mul_bil R _).sum_right]; simp only [mul_sum]; /-> ⊢ … = ∑ i ∈ range C.dim, C.gram x z * (potb r * (C.rep psw i z * (II R) (uu 0 1 ^ r * (Ψ x * Ψ i)))) -/ exact sum_lt fun y _ => by ring
  rw [k, sum_lt p, sum_neg_distrib, ← pair_sum_right] at a
  --> a : (-pair C.dim C.gram fun x y => ∑ q ∈ range 13, (pota q * (II R) (uu 0 1 ^ q * (Ψ x * Ψ y)) + potb q * (II R) (uu 0 1 ^ q * (Ψ x * (act sw01) (Ψ y))))) + -(kq * pair C.dim C.gram fun x y => (II R) (∑ c, (DD c) (Ψ x) * (DD c) (Ψ y))) + … ≤ 0
  simp only [BB, pair_add_right, pair_mul_right]; /-> ⊢ 0 ≤ ((pair C.dim C.gram fun x y => ∑ r ∈ range 13, (pota r * (II R) (uu 0 1 ^ r * (Ψ x * Ψ y)) + potb r * (II R) (uu 0 1 ^ r * (Ψ x * (act sw01) (Ψ y))))) + kq * pair C.dim C.gram fun x y => (II R) (∑ c, (DD c) (Ψ x) * (DD c) (Ψ y))) + eps * pair C.dim C.gram fun x y => (II R) (JJ (Ψ x) (Ψ y)) -/ linarith
end

theorem irrep_nonneg (G : Shared) {C : Cert} (H : C.OK) {R f} (hf : Supp R f) :
    0 ≤ ∑ s ∈ range nperm, ∑ t ∈ range nperm, C.proj s t * BB R (act (PP G s) f) (act (PP G t) f) := by
  simp only [H.proj_eq, sum_mul]; rw [sum_rot3]
  --> ⊢ 0 ≤ ∑ c ∈ range C.ncopy, ∑ a ∈ range nperm, ∑ b ∈ range nperm, (C.copyw c * ∑ x ∈ range C.dim, C.copyv c a x * C.copyg c b x) * BB R ((act (PP G a)) f) ((act (PP G b)) f)
  refine sum_nonneg fun c hc => ?_
  --> c : ℕ;  hc : c ∈ range C.ncopy
  --> ⊢ 0 ≤ ∑ a ∈ range nperm, ∑ b ∈ range nperm, (C.copyw c * ∑ x ∈ range C.dim, C.copyv c a x * C.copyg c b x) * BB R ((act (PP G a)) f) ((act (PP G b)) f)
  obtain ⟨hw, hv⟩ := H.copies c (mem_range.1 hc)
  --> hw : 0 ≤ C.copyw c
  --> hv : ∀ s < nperm, ∀ t < nperm, ∀ x < C.dim, C.copyv c t x = ∑ y ∈ range C.dim, C.rep s y x * C.copyv c (pmul s t) y
  have F : Fam G R C.dim C.rep fun x => ∑ t ∈ range nperm, C.copyv c t x • act (PP G t) f :=
    ⟨fun a x hx => by simp [smul_cst, hf.act _ x hx], fun g hg x hx => by
      --> g : ℕ;  hg : g < nperm;  x : ℕ;  hx : x < C.dim
      --> ⊢ (act (PP G g)) (∑ t ∈ range nperm, C.copyv c t x • (act (PP G t)) f) = ∑ y ∈ range C.dim, C.rep g y x • ∑ t ∈ range nperm, C.copyv c t y • (act (PP G t)) f
      simp only [smul_sum, smul_smul]; rw [sum_comm, map_sum]
      --> ⊢ ∑ x_1 ∈ range nperm, (act (PP G g)) (C.copyv c x_1 x • (act (PP G x_1)) f) = ∑ y ∈ range nperm, ∑ x_1 ∈ range C.dim, (C.rep g x_1 x * C.copyv c y x_1) • (act (PP G y)) f
      conv_rhs => rw [← sum_pmul G hg]
      --> ⊢ … = ∑ t ∈ range nperm, ∑ x_1 ∈ range C.dim, (C.rep g x_1 x * C.copyv c (pmul g t) x_1) • (act (PP G (pmul g t))) f
      refine sum_lt fun t ht => ?_
      --> t : ℕ;  ht : t < nperm  ⊢ (act (PP G g)) (C.copyv c t x • (act (PP G t)) f) = …
      rw [← sum_smul, ← hv g hg t ht x hx]; /-> ⊢ (act (PP G g)) (C.copyv c t x • (act (PP G t)) f) = C.copyv c t x • (act (PP G (pmul g t))) f -/ simp only [smul_cst, map_mul, act_cst, PP_mul G hg ht]⟩
  refine (mul_nonneg hw (certificate H F)).trans_eq ?_
  --> ⊢ (C.copyw c * pair C.dim C.gram fun x y => BB R (∑ t ∈ range nperm, C.copyv c t x • (act (PP G t)) f) (∑ t ∈ range nperm, C.copyv c t y • (act (PP G t)) f)) = …
  simp only [pair, (BB_bil R).sum, H.copyg_eq, mul_sum, sum_mul]; rw [sum_swap4]
  --> ⊢ ∑ c_1 ∈ range nperm, ∑ e ∈ range nperm, ∑ a ∈ range C.dim, ∑ b ∈ range C.dim, C.copyw c * (C.gram a b * (C.copyv c c_1 a * C.copyv c e b * BB R ((act (PP G c_1)) f) ((act (PP G e)) f))) = ∑ x ∈ range nperm, ∑ x_1 ∈ range nperm, ∑ x_2 ∈ range C.dim, ∑ i ∈ range C.dim, C.copyw c * (C.copyv c x x_2 * (C.gram x_2 i * C.copyv c x_1 i)) * BB R ((act (PP G x)) f) ((act (PP G x_1)) f)
  exact sum_lt fun s _ => sum_lt fun t _ => sum_lt fun x _ => sum_lt fun y _ => by ring

/-! ## The polynomials lie below the force -/

def bell (w u : ℝ) : ℝ := Real.exp (-(ell ^ 2 * (u⁻¹ - 1) / w ^ 2))
lemma poly_below {s f E u : ℝ} (hc : 0 < cells) (h : ∀ i < cells, above s i + E ≤ below f i) (u0 : 0 < u) (u1 : u ≤ 1) :
    ∑ k ∈ range 13, pota k * u ^ k + s * ∑ k ∈ range 13, potb k * u ^ k + E ≤ f * (144.86 * bell 0.82 u - 83.34 * bell 1.6 u) := by
  have c0 : (0 : ℝ) < cells := by exact_mod_cast hc
  obtain ⟨i, hi⟩ := Nat.exists_eq_add_one.2 (Nat.ceil_pos.2 (mul_pos u0 c0))
  --> i : ℕ;  hi : ⌈u * ↑cells⌉₊ = i + 1
  have il : i < cells := by have := Nat.ceil_le.2 (show u * cells ≤ cells by nlinarith); /-> this : ⌈u * ↑cells⌉₊ ≤ cells -/ omega
  obtain ⟨lo, up⟩ := (Nat.ceil_eq_iff (by omega)).1 hi
  --> lo : ↑(i + 1 - 1) < u * ↑cells;  up : u * ↑cells ≤ ↑(i + 1)
  rw [Nat.add_sub_cancel, ← div_lt_iff₀ c0] at lo; rw [← le_div_iff₀ c0] at up
  --> lo : ↑i / ↑cells < u;  up : u ≤ ↑(i + 1) / ↑cells
  have g : ∀ a w, min (a * gauss w i) (a * gauss w (i + 1)) ≤ a * bell w u := fun a w => by
    --> a w : ℝ  ⊢ min (a * gauss w i) (a * gauss w (i + 1)) ≤ a * bell w u
    have g1 : gauss w i ≤ bell w u := by
      unfold gauss bell; split_ifs with z
      --> z : i = 0  ⊢ 0 ≤ Real.exp (-(ell ^ 2 * (u⁻¹ - 1) / w ^ 2))
      · positivity
      --> z : ¬i = 0
      --> ⊢ Real.exp (-(ell ^ 2 * (↑cells / ↑i - 1) / w ^ 2)) ≤ Real.exp (-(ell ^ 2 * (u⁻¹ - 1) / w ^ 2))
      · rw [← inv_div (i : ℝ)]; /-> ⊢ Real.exp (-(ell ^ 2 * ((↑i / ↑cells)⁻¹ - 1) / w ^ 2)) ≤ Real.exp (-(ell ^ 2 * (u⁻¹ - 1) / w ^ 2)) -/ gcongr
    have g2 : bell w u ≤ gauss w (i + 1) := by
      unfold gauss bell; rw [if_neg (by omega), ← inv_div ((i + 1 : ℕ) : ℝ)]; /-> ⊢ Real.exp (-(ell ^ 2 * (u⁻¹ - 1) / w ^ 2)) ≤ Real.exp (-(ell ^ 2 * ((↑(i + 1) / ↑cells)⁻¹ - 1) / w ^ 2)) -/ gcongr
    rcases le_total 0 a with p | p
    --> p : 0 ≤ a
    · exact min_le_of_left_le (by nlinarith)
    --> p : a ≤ 0
    · exact min_le_of_right_le (by nlinarith)
  have b : below f i ≤ f * (144.86 * bell 0.82 u - 83.34 * bell 1.6 u) := by
    unfold below; /-> ⊢ min (f * 144.86 * gauss 0.82 i) (f * 144.86 * gauss 0.82 (i + 1)) + min (-f * 83.34 * gauss 1.6 i) (-f * 83.34 * gauss 1.6 (i + 1)) ≤ … -/ linarith [g (f * 144.86) 0.82, g (-f * 83.34) 1.6]
  have t : ∀ a t : ℝ, ∑ k ∈ range 13, pota k * (t + a) ^ k + s * ∑ k ∈ range 13, potb k * (t + a) ^ k = ∑ j ∈ range 13, taylorc s a j * t ^ j := fun a t => by
    --> a t : ℝ
    --> ⊢ ∑ k ∈ range 13, pota k * (t + a) ^ k + s * ∑ k ∈ range 13, potb k * (t + a) ^ k = ∑ j ∈ range 13, taylorc s a j * t ^ j
    simp only [taylorc, sum_mul]; rw [sum_comm, mul_sum, ← sum_add_distrib]
    --> ⊢ ∑ x ∈ range 13, (pota x * (t + a) ^ x + s * (potb x * (t + a) ^ x)) = ∑ y ∈ range 13, ∑ x ∈ range 13, (if x ≤ y then (pota y + s * potb y) * a ^ (y - x) * binom y x else 0) * t ^ x
    refine sum_lt fun k hk => ?_
    --> k : ℕ;  hk : k < 13
    --> ⊢ pota k * (t + a) ^ k + s * (potb k * (t + a) ^ k) = ∑ x ∈ range 13, (if x ≤ k then (pota k + s * potb k) * a ^ (k - x) * binom k x else 0) * t ^ x
    rw [← mul_assoc, ← add_mul, add_pow, mul_sum]
    --> ⊢ ∑ i ∈ range (k + 1), (pota k + s * potb k) * (t ^ i * a ^ (k - i) * ↑(k.choose i)) = …
    simp only [ite_mul, zero_mul, ← sum_filter, binom]
    --> ⊢ … = ∑ a_1 ∈ range 13 with a_1 ≤ k, (pota k + s * potb k) * a ^ (k - a_1) * ↑(k.choose a_1) * t ^ a_1
    exact sum_congr (by ext j; simp only [mem_filter, mem_range]; omega) fun j _ => by ring
  have a : ∑ j ∈ range 13, taylorc s (i / cells) j * (u - i / cells) ^ j ≤ above s i := by
    rw [sum_range_succ', above, add_comm, pow_zero, mul_one]
    --> ⊢ taylorc s (↑i / ↑cells) 0 + ∑ k ∈ range 12, taylorc s (↑i / ↑cells) (k + 1) * (u - ↑i / ↑cells) ^ (k + 1) ≤ taylorc s (↑i / ↑cells) 0 + ∑ j ∈ range 12, |taylorc s (↑i / ↑cells) (j + 1)| * (1 / ↑cells) ^ (j + 1)
    have : 0 ≤ u - i / cells := by linarith
    gcongr
    --> k : ℕ;  a✝ : k ∈ range 12  ⊢ taylorc s (↑i / ↑cells) (k + 1) ≤ |taylorc s (↑i / ↑cells) (k + 1)|
    · exact le_abs_self _
    --> k : ℕ;  a✝ : k ∈ range 12  ⊢ u - ↑i / ↑cells ≤ 1 / ↑cells
    · rw [Nat.cast_succ, add_div] at up; /-> up : u ≤ ↑i / ↑cells + 1 / ↑cells -/ linarith
  rw [← t, sub_add_cancel] at a; /-> a : ∑ k ∈ range 13, pota k * u ^ k + s * ∑ k ∈ range 13, potb k * u ^ k ≤ above s i -/ linarith [h i il]

/-! ## From one pair to all pairs -/

def actF (π : Equiv.Perm (Fin NN)) : SF →+* SF := cp (π.prodCongr (Equiv.refl _))
lemma ev_actF (x π f) : ev x (actF π f) = ev (x ∘ π) f := ev_cp _ _ _
lemma act_eq (σ f) : act σ f = actF σ.fin f := sext fun x => by rw [ev_act, ev_actF]
lemma actF_mul (π ρ f) : actF π (actF ρ f) = actF (π * ρ) f := sext fun x => by simp only [ev_actF]; /-> ⊢ (ev ((x ∘ ⇑π) ∘ ⇑ρ)) f = (ev (x ∘ ⇑(π * ρ))) f -/ rfl
lemma actF_one (f) : actF 1 f = f := sext fun x => by rw [ev_actF]; /-> ⊢ (ev (x ∘ ⇑1)) f = (ev x) f -/ rfl
lemma II_actF (R π f) : II R (actF π f) = II R f := II_cp _ _ _
lemma actF_cst (π r) : actF π (cst r) = cst r := cp_cst _ _
def dF (i : Fin NN) (c : Fin 3) (f : SF) : SF := dv (Pi.single i (EuclideanSpace.single c 1)) f
lemma actF_dF (π i c f) : actF π (dF i c f) = dF (π i) c (actF π f) := by
  rw [dF, dF, actF, cp_dv]; congr 3; ext j a; /-> j : Fin NN;  a : Fin 3  ⊢ (Pi.single i (EuclideanSpace.single c 1) j).ofLp a = ((cpl (Equiv.prodCongr π (Equiv.refl (Fin 3)))) (Pi.single (π i) (EuclideanSpace.single c 1)) j).ofLp a -/ simp [cpl_apply, Pi.single_apply]
lemma dd_dF {k} (hk : k < n) (c f x) : ev x (dd k c f) = ell * ev x (dF ⟨k, hk.trans_le n_NN⟩ c f) := by
  have : dir k c = ell • (Pi.single ⟨k, hk.trans_le n_NN⟩ (EuclideanSpace.single c 1) : Conf) := by
    ext j a; /-> j : Fin NN;  a : Fin 3  ⊢ (dir k c j).ofLp a = ((ell • Pi.single ⟨k, ⋯⟩ (EuclideanSpace.single c 1)) j).ofLp a -/ by_cases h : j.1 = k <;> simp [dir, Pi.single_apply, Fin.ext_iff (a := j), hk, h]
  rw [dd, dF, ev_dv, ev_dv, this, map_smul, smul_eq_mul]
def VF (i j : Fin NN) : SF := smk (fun x => force ‖x i - x j‖) (by
  --> ⊢ ContDiff ℝ ↑⊤ fun x => force ‖x i - x j‖
  have h : ContDiff ℝ (⊤ : ℕ∞) fun x : Conf => ‖x i - x j‖ ^ 2 := ContDiff.norm_sq ℝ (by fun_prop)
  simp only [force, div_pow]
  --> ⊢ ContDiff ℝ ↑⊤ fun x => 144.86 * Real.exp (-(‖x i - x j‖ ^ 2 / 0.82 ^ 2)) - 83.34 * Real.exp (-(‖x i - x j‖ ^ 2 / 1.6 ^ 2))
  exact (contDiff_const.mul (h.div_const _).neg.exp).sub (contDiff_const.mul (h.div_const _).neg.exp))
lemma ev_VF (x i j) : ev x (VF i j) = force ‖x i - x j‖ := rfl
lemma actF_VF (π i j) : actF π (VF i j) = VF (π i) (π j) := sext fun x => by rw [ev_actF]; /-> ⊢ (ev (x ∘ ⇑π)) (VF i j) = (ev x) (VF (π i) (π j)) -/ rfl
lemma VF_comm (i j) : VF i j = VF j i := sext fun x => by rw [ev_VF, ev_VF, norm_sub_rev]
def totK (f : SF) : SF := ∑ i, ∑ c, dF i c f ^ 2
def relK (i j : Fin NN) (f : SF) : SF := ∑ c, (dF i c f - dF j c f) ^ 2
def exch (i j : Fin NN) (f : SF) : SF := f * actF (Equiv.swap i j) f
def potE (i j : Fin NN) (f : SF) : SF := VF i j * (cst (1 - majorana) * f ^ 2 + cst majorana * exch i j f)
def WW (i j : Fin NN) (f : SF) : SF := cst (kq * ell ^ 2) * relK i j f + cst (4 * eps * ell ^ 2) * totK f + potE i j f
  + cst (eps - ezero) * f ^ 2 + cst (-eone) * exch i j f
lemma actF_WW (π i j f) : actF π (WW i j f) = WW (π i) (π j) (actF π f) := by
  have a : actF π (totK f) = totK (actF π f) := by
    simp only [totK, map_sum, map_pow, actF_dF]; /-> ⊢ ∑ x, ∑ x_1, dF (π x) x_1 ((actF π) f) ^ 2 = ∑ i, ∑ c, dF i c ((actF π) f) ^ 2 -/ exact Equiv.sum_comp π fun i => ∑ c, dF i c (actF π f) ^ 2
  simp only [WW, map_add, map_mul (actF π), actF_cst, a, relK, potE, exch, map_sum, map_pow (actF π), map_sub (actF π), actF_dF, actF_VF, actF_mul, Equiv.mul_swap_eq_swap_mul]

lemma BB_le (G : Shared) (R f) : BB R f f ≤ II R (WW i0 i1 f) := by
  have hs : share = majorana := by unfold Numerics.share majorana; /-> ⊢ 3 / 5 = 0.6 -/ norm_num
  have sw : ∀ f, act sw01 f = actF (Equiv.swap i0 i1) f := fun f => by rw [act_eq, show sw01.fin = Equiv.swap i0 i1 from swp_fin _ _ _ _]
  have k : II R (∑ c, DD c f * DD c f) = ell ^ 2 * II R (relK i0 i1 f) := by
    rw [← II_cst]; refine congrArg _ (sext fun x => ?_)
    --> x : Conf  ⊢ (ev x) (∑ c, (DD c) f * (DD c) f) = (ev x) (cst (ell ^ 2) * relK i0 i1 f)
    simp only [relK, DD, AddMonoidHom.sub_apply, Fin.sum_univ_three, map_add, map_mul, map_sub, map_pow, ev_cst, dd_dF n0, dd_dF n1, i0, i1]; ring
  have j : II R (JJ f f) ≤ II R (f ^ 2) + 4 * ell ^ 2 * II R (totK f) := by
    rw [← II_cst, ← map_add]; refine II_mono R fun x => ?_
    --> x : Conf  ⊢ (ev x) (JJ f f) ≤ (ev x) (f ^ 2 + cst (4 * ell ^ 2) * totK f)
    have : ∑ k ∈ range n, ∑ c, ev x (dd k c f) ^ 2 ≤ ell ^ 2 * ev x (totK f) := by
      simp only [totK, map_sum, map_pow, mul_sum]; rw [sum_range]
      --> ⊢ ∑ i, ∑ c, (ev x) ((dd (↑i) c) f) ^ 2 ≤ ∑ x_1, ∑ i, ell ^ 2 * (ev x) (dF x_1 i f) ^ 2
      refine le_trans (le_of_eq ?_) (sum_le_sum_of_subset_of_nonneg (subset_univ (univ.map (Fin.castLEEmb n_NN))) fun _ _ _ => by positivity)
      --> ⊢ … = ∑ i ∈ map (Fin.castLEEmb n_NN) univ, ∑ i_1, ell ^ 2 * (ev x) (dF i i_1 f) ^ 2
      rw [sum_map]; /-> ⊢ ∑ i, ∑ c, (ev x) ((dd (↑i) c) f) ^ 2 = ∑ x_1, ∑ i, ell ^ 2 * (ev x) (dF ((Fin.castLEEmb n_NN) x_1) i f) ^ 2 -/ exact sum_congr rfl fun k _ => sum_congr rfl fun c _ => by rw [dd_dF k.2, mul_pow]; /-> k : Fin n;  x✝¹ : k ∈ univ;  c : Fin 3;  x✝ : c ∈ univ  ⊢ ell ^ 2 * (ev x) (dF ⟨↑k, ⋯⟩ c f) ^ 2 = ell ^ 2 * (ev x) (dF ((Fin.castLEEmb n_NN) k) c f) ^ 2 -/ rfl
    rw [ev_JJ, map_add, map_mul (ev x), ev_cst, map_pow]; /-> ⊢ (ev x) f ^ 2 + 4 * ∑ k ∈ range n, ∑ c, (ev x) ((dd k c) f) ^ 2 ≤ (ev x) f ^ 2 + 4 * ell ^ 2 * (ev x) (totK f) -/ linarith
  rw [BB_eq, k]
  --> ⊢ (II R) ((∑ r ∈ range 13, cst (pota r) * uu 0 1 ^ r) * (f * f) + (∑ r ∈ range 13, cst (potb r) * uu 0 1 ^ r) * (f * (act sw01) f)) + kq * (ell ^ 2 * (II R) (relK i0 i1 f)) + eps * (II R) (JJ f f) ≤ (II R) (WW i0 i1 f)
  set A := ∑ r ∈ range 13, cst (pota r) * uu 0 1 ^ r
  --> ⊢ (II R) (A * (f * f) + …) + … + eps * (II R) (JJ f f) ≤ (II R) (WW i0 i1 f)
  set B := ∑ r ∈ range 13, cst (potb r) * uu 0 1 ^ r
  --> ⊢ (II R) (A * (f * f) + B * (f * (act sw01) f)) + … + eps * (II R) (JJ f f) ≤ (II R) (WW i0 i1 f)
  have su : act sw01 (uu 0 1) = uu 0 1 := sext fun x => by
    --> x : Conf  ⊢ (ev x) ((act sw01) (uu 0 1)) = (ev x) (uu 0 1)
    rw [ev_act, ev_uu (by omega) (by omega), ev_uu (by omega) (by omega), ← ev_act, ww_comm 0 1]
    --> ⊢ ((ev x) ((act sw01) (ww 1 0)))⁻¹ = ((ev x) (ww 1 0))⁻¹
    conv_rhs => rw [ww_comm]
    --> ⊢ ((ev x) ((act sw01) (ww 1 0)))⁻¹ = ((ev x) (ww 0 1))⁻¹
    congr 2; /-> ⊢ (act sw01) (ww 1 0) = ww 0 1 -/ simp [ww, sw01, swp]
  have sA : act sw01 A = A := by simp only [A, map_sum, map_mul, map_pow, act_cst, su]
  have sB : act sw01 B = B := by simp only [B, map_sum, map_mul, map_pow, act_cst, su]
  have sV : act sw01 (VF i0 i1) = VF i0 i1 := by rw [sw, actF_VF, Equiv.swap_apply_left, Equiv.swap_apply_right, VF_comm]
  have ss : act sw01 (act sw01 f) = f := by rw [sw, sw, actF_mul, Equiv.swap_mul_self, actF_one]
  let D := potE i0 i1 f - cst ezero * f ^ 2 - cst eone * exch i0 i1 f - (A * (f * f) + B * (f * act sw01 f))
  have p : 0 ≤ II R (D + act sw01 D) := II_nonneg R fun x => by
    --> x : Conf  ⊢ 0 ≤ (ev x) (D + (act sw01) D)
    have hu := ev_uu (a := 0) (b := 1) (by omega) (by omega) x
    --> hu : (ev x) (uu 0 1) = ((ev x) (ww 0 1))⁻¹
    have u0 : 0 < ev x (uu 0 1) := mono_pos _ _
    have u1 : ev x (uu 0 1) ≤ 1 := hu ▸ inv_le_one_of_one_le₀ (ww_one x 0 1)
    have hb : ∀ w, bell w (ev x (uu 0 1)) = Real.exp (-(‖x i0 - x i1‖ / w) ^ 2) := fun w => by
      --> w : ℝ  ⊢ bell w ((ev x) (uu 0 1)) = Real.exp (-(‖x i0 - x i1‖ / w) ^ 2)
      have := ell_pos.ne'
      --> this : ell ≠ 0
      rw [bell, hu, inv_inv, div_pow, EuclideanSpace.real_norm_sq_eq]; congr 3
      --> ⊢ ell ^ 2 * ((ev x) (ww 0 1) - 1) = ∑ i, (x i0 - x i1).ofLp i ^ 2
      change _ * (ev x (1 + ∑ c, rr c * rr c) - 1) = _
      --> ⊢ ell ^ 2 * ((ev x) (1 + ∑ c, rr c * rr c) - 1) = ∑ i, (x i0 - x i1).ofLp i ^ 2
      simp only [Fin.sum_univ_three, map_add, map_mul, map_one, ev_rr, PiLp.sub_apply]; field_simp; /-> ⊢ ell ^ 2 + (((x i0).ofLp 0 - (x i1).ofLp 0) ^ 2 + ((x i0).ofLp 1 - (x i1).ofLp 1) ^ 2 + ((x i0).ofLp 2 - (x i1).ofLp 2) ^ 2) - ell ^ 2 = ((x i0).ofLp 0 - (x i1).ofLp 0) ^ 2 + ((x i0).ofLp 1 - (x i1).ofLp 1) ^ 2 + ((x i0).ofLp 2 - (x i1).ofLp 2) ^ 2 -/ ring
    have eA : ∑ k ∈ range 13, pota k * ev x (uu 0 1) ^ k = ev x A := by simp only [A, map_sum, map_mul, map_pow, ev_cst]
    have eB : ∑ k ∈ range 13, potb k * ev x (uu 0 1) ^ k = ev x B := by simp only [B, map_sum, map_mul, map_pow, ev_cst]
    have e := poly_below (s := 1) (f := 1) (E := ezero + eone) G.pot.1 (fun i hi => by linarith [(G.pot.2 i hi).1]) u0 u1
    --> e : ∑ k ∈ range 13, pota k * (ev x) (uu 0 1) ^ k + 1 * ∑ k ∈ range 13, potb k * (ev x) (uu 0 1) ^ k + (ezero + eone) ≤ 1 * (144.86 * bell 0.82 ((ev x) (uu 0 1)) - 83.34 * bell 1.6 ((ev x) (uu 0 1)))
    have o := poly_below (s := -1) (f := 1 - 2 * share) (E := ezero - eone) G.pot.1 (fun i hi => by linarith [(G.pot.2 i hi).2]) u0 u1
    --> o : ∑ k ∈ range 13, pota k * (ev x) (uu 0 1) ^ k + -1 * ∑ k ∈ range 13, potb k * (ev x) (uu 0 1) ^ k + (ezero - eone) ≤ (1 - 2 * share) * (144.86 * bell 0.82 ((ev x) (uu 0 1)) - 83.34 * bell 1.6 ((ev x) (uu 0 1)))
    rw [eA, eB, hb, hb, ← force] at e o; rw [hs] at o
    --> e : (ev x) A + 1 * (ev x) B + (ezero + eone) ≤ 1 * force ‖x i0 - x i1‖
    --> o : (ev x) A + -1 * (ev x) B + (ezero - eone) ≤ (1 - 2 * majorana) * force ‖x i0 - x i1‖
    simp only [D, potE, exch, ← sw, map_add, map_sub, map_mul, map_pow, map_one, act_cst, sA, sB, sV, ss, ev_cst, ev_VF]
    linarith [mul_le_mul_of_nonneg_right e (sq_nonneg (ev x f + ev x (act sw01 f))), mul_le_mul_of_nonneg_right o (sq_nonneg (ev x f - ev x (act sw01 f)))]
  rw [map_add, II_act] at p
  --> p : 0 ≤ (II R) D + (II R) D
  simp only [D, WW, map_add, map_sub (II R), II_cst] at p ⊢
  --> p : 0 ≤ (II R) (potE i0 i1 f) - ezero * (II R) (f ^ 2) - eone * (II R) (exch i0 i1 f) - ((II R) (A * (f * f)) + (II R) (B * (f * (act sw01) f))) + ((II R) (potE i0 i1 f) - ezero * (II R) (f ^ 2) - eone * (II R) (exch i0 i1 f) - ((II R) (A * (f * f)) + (II R) (B * (f * (act sw01) f))))
  --> ⊢ (II R) (A * (f * f)) + (II R) (B * (f * (act sw01) f)) + … + eps * (II R) (JJ f f) ≤ kq * ell ^ 2 * (II R) (relK i0 i1 f) + 4 * eps * ell ^ 2 * (II R) (totK f) + (II R) (potE i0 i1 f) + (eps - ezero) * (II R) (f ^ 2) + -eone * (II R) (exch i0 i1 f)
  linarith [mul_le_mul_of_nonneg_left j G.final.2.1]

def Anti (f : SF) : Prop := ∀ i j : Fin NN, i ≠ j → kind i = kind j → actF (Equiv.swap i j) f = -f
lemma nall_eq : nall = NN := rfl

lemma exch_class (R) {f} (hf : Anti f) (i : Fin NN) {c} (hc : c ≠ kind i) :
    ∑ j ∈ univ.filter (fun j : Fin NN => kind j = c), II R (exch i j f) ≤ II R (f ^ 2) := by
  set A := univ.filter fun j : Fin NN => kind j = c
  --> ⊢ ∑ j ∈ A, (II R) (exch i j f) ≤ (II R) (f ^ 2)
  have two : ∀ j ∈ A, ∀ k ∈ A, II R (actF (Equiv.swap i j) f * actF (Equiv.swap i k) f) =
      (if j = k then II R (f ^ 2) + II R (exch i k f) else 0) - II R (exch i k f) := fun j hj k hk => by
    --> j : Fin NN;  hj : j ∈ A;  k : Fin NN;  hk : k ∈ A
    --> ⊢ (II R) ((actF (Equiv.swap i j)) f * (actF (Equiv.swap i k)) f) = (if j = k then (II R) (f ^ 2) + (II R) (exch i k f) else 0) - (II R) (exch i k f)
    simp only [A, mem_filter, mem_univ, true_and] at hj hk
    --> hj : kind ↑j = c;  hk : kind ↑k = c
    rw [← II_actF R (Equiv.swap i j), map_mul, actF_mul, actF_mul, Equiv.swap_mul_self, actF_one]
    --> ⊢ (II R) (f * (actF (Equiv.swap i j * Equiv.swap i k)) f) = …
    split_ifs with e
    --> e : j = k  ⊢ … = … - (II R) (exch i k f)
    · rw [e, Equiv.swap_mul_self, actF_one, sq]; /-> ⊢ (II R) (f * f) = (II R) (f * f) + (II R) (exch i k f) - (II R) (exch i k f) -/ ring
    --> e : ¬j = k  ⊢ (II R) (f * (actF (Equiv.swap i j * Equiv.swap i k)) f) = 0 - (II R) (exch i k f)
    have a : i ≠ j := by rintro rfl; /-> hj : kind ↑i = c;  e : ¬i = k  ⊢ False -/ omega
    have b : i ≠ k := by rintro rfl; /-> hk : kind ↑i = c;  e : ¬j = i  ⊢ False -/ omega
    have : Equiv.swap i j * Equiv.swap i k = Equiv.swap i k * Equiv.swap j k := by
      rw [Equiv.mul_swap_eq_swap_mul (Equiv.swap i k), Equiv.swap_apply_right, Equiv.swap_apply_of_ne_of_ne a.symm e, Equiv.swap_comm j i]
    rw [this, ← actF_mul, hf j k e (by omega)]; /-> ⊢ (II R) (f * (actF (Equiv.swap i k)) (-f)) = 0 - (II R) (exch i k f) -/ simp [exch]
  have p : 0 ≤ II R ((f - ∑ j ∈ A, actF (Equiv.swap i j) f) ^ 2) := II_nonneg R fun x => by rw [map_pow]; /-> x : Conf  ⊢ 0 ≤ (ev x) (f - ∑ j ∈ A, (actF (Equiv.swap i j)) f) ^ 2 -/ positivity
  have e : (f - ∑ j ∈ A, actF (Equiv.swap i j) f) ^ 2 = f ^ 2 - cst 2 * ∑ j ∈ A, exch i j f + ∑ j ∈ A, ∑ k ∈ A, actF (Equiv.swap i j) f * actF (Equiv.swap i k) f := by
    simp only [exch, ← mul_sum, ← sum_mul, map_ofNat]; /-> ⊢ … = f ^ 2 - 2 * (f * ∑ j ∈ A, (actF (Equiv.swap i j)) f) + (∑ j ∈ A, (actF (Equiv.swap i j)) f) * ∑ j ∈ A, (actF (Equiv.swap i j)) f -/ ring
  simp only [e, map_add, map_sub, II_cst, map_sum] at p
  --> p : 0 ≤ (II R) (f ^ 2) - 2 * ∑ x ∈ A, (II R) (exch i x f) + ∑ x ∈ A, ∑ x_1 ∈ A, (II R) ((actF (Equiv.swap i x)) f * (actF (Equiv.swap i x_1)) f)
  rw [sum_congr (s₁ := A) (f := fun j => ∑ k ∈ A, _) rfl fun j hj => by rw [sum_congr rfl (two j hj), sum_sub_distrib, sum_ite_eq, if_pos hj]] at p
  --> p : 0 ≤ … + ∑ j ∈ A, ((II R) (f ^ 2) + (II R) (exch i j f) - ∑ x ∈ A, (II R) (exch i x f))
  simp only [sum_sub_distrib, sum_add_distrib, sum_const, nsmul_eq_mul] at p
  --> p : 0 ≤ … + (↑(#A) * (II R) (f ^ 2) + ∑ x ∈ A, (II R) (exch i x f) - ↑(#A) * ∑ x ∈ A, (II R) (exch i x f))
  exact le_of_mul_le_mul_left (a := (A.card : ℝ) + 1) (by linarith) (by positivity)

lemma sum_offdiag (T : Fin NN → Fin NN → ℝ) (h : ∀ i j, T i j = T j i) (k : Fin NN → ℕ) :
    ∑ i, ∑ j, (if k i = k j then 0 else T i j) = 2 * ∑ i, ∑ j, if k j < k i then T i j else 0 := by
  rw [two_mul]; conv_rhs => arg 2; rw [sum_comm]
  --> ⊢ … = (∑ i, ∑ j, if k j < k i then T i j else 0) + ∑ y, ∑ x, if k y < k x then T x y else 0
  simp only [← sum_add_distrib]
  --> ⊢ … = ∑ x, ∑ x_1, ((if k x_1 < k x then T x x_1 else 0) + if k x < k x_1 then T x_1 x else 0)
  exact sum_congr rfl fun i _ => sum_congr rfl fun j _ => by split_ifs <;> first | omega | simp [h i j]
lemma exch_le (R) {f} (hf : Anti f) : ∑ i, ∑ j, (if i = j then 0 else II R (exch i j f)) ≤ exchange * II R (f ^ 2) := by
  have a : ∀ i j : Fin NN, (if i = j then 0 else II R (exch i j f)) =
      (if kind i = kind j then 0 else II R (exch i j f)) - (if i.1 ≠ j.1 ∧ kind i = kind j then 1 else 0) * II R (f ^ 2) := fun i j => by
    --> i j : Fin NN
    --> ⊢ (if i = j then 0 else (II R) (exch i j f)) = (if kind ↑i = kind ↑j then 0 else (II R) (exch i j f)) - (if ↑i ≠ ↑j ∧ kind ↑i = kind ↑j then 1 else 0) * (II R) (f ^ 2)
    by_cases e : i = j
    --> e : i = j
    · simp [e]
    --> e : ¬i = j
    by_cases k : kind i = kind j
    --> k : kind ↑i = kind ↑j
    · simp [e, k, exch, hf i j e k, Fin.val_inj, sq]
    --> k : ¬kind ↑i = kind ↑j
    · simp [e, k]
  simp only [a, sum_sub_distrib]
  --> ⊢ (∑ x, ∑ x_1, if kind ↑x = kind ↑x_1 then 0 else (II R) (exch x x_1 f)) - ∑ x, ∑ x_1, (if ↑x ≠ ↑x_1 ∧ kind ↑x = kind ↑x_1 then 1 else 0) * (II R) (f ^ 2) ≤ exchange * (II R) (f ^ 2)
  rw [sum_offdiag _ (fun i j => by rw [exch, exch, Equiv.swap_comm]) fun i => kind i, exchange, nall_eq]
  --> ⊢ (2 * ∑ i, ∑ j, if kind ↑j < kind ↑i then (II R) (exch i j f) else 0) - … ≤ (∑ i ∈ range NN, (2 * ↑(kind i) - ∑ j ∈ range NN, if i ≠ j ∧ kind i = kind j then 1 else 0)) * (II R) (f ^ 2)
  simp only [sum_range, sum_sub_distrib, sub_mul, sum_mul, mul_assoc, ← mul_sum]
  --> ⊢ … ≤ 2 * ∑ i, ↑(kind ↑i) * (II R) (f ^ 2) - ∑ x, ∑ i, (if ↑x ≠ ↑i ∧ kind ↑x = kind ↑i then 1 else 0) * (II R) (f ^ 2)
  gcongr with i
  --> i : Fin NN;  a✝ : i ∈ univ
  --> ⊢ (∑ j, if kind ↑j < kind ↑i then (II R) (exch i j f) else 0) ≤ ↑(kind ↑i) * (II R) (f ^ 2)
  have := sum_le_sum fun c (hc : c ∈ range (kind i)) => exch_class R hf i (mem_range.1 hc).ne
  --> this : ∑ i_1 ∈ range (kind ↑i), ∑ j with kind ↑j = i_1, (II R) (exch i j f) ≤ ∑ i ∈ range (kind ↑i), (II R) (f ^ 2)
  simp only [sum_filter] at this; rw [sum_comm] at this; /-> this : (∑ y, ∑ x ∈ range (kind ↑i), if kind ↑y = x then (II R) (exch i y f) else 0) ≤ … -/ simpa using this

lemma pairs_nonneg (G : Shared)
    (h : ∀ R f, Supp R f → 0 ≤ ∑ s ∈ range nperm, ∑ t ∈ range nperm, projsum s t * BB R (act (PP G s) f) (act (PP G t) f))
    {R f} (hs : Supp R f) (hf : Anti f) : 0 ≤ ∑ i, ∑ j, if i = j then 0 else II R (WW i j f) := by
  have one : ∀ s < nsub, 0 ≤ ∑ t ∈ range nperm, ∑ i : Fin NN, ∑ j : Fin NN,
      (if subp s (prm (pinv t) 0) = i ∧ subp s (prm (pinv t) 1) = j then 1 else 0) * II R (WW i j f) := fun s hs' => by
    --> s : ℕ;  hs' : s < nsub
    --> ⊢ 0 ≤ ∑ t ∈ range nperm, ∑ i, ∑ j, (if subp s (prm (pinv t) 0) = ↑i ∧ subp s (prm (pinv t) 1) = ↑j then 1 else 0) * (II R) (WW i j f)
    obtain ⟨π, hπ⟩ : ∃ π : Equiv.Perm (Fin NN), ∀ i : Fin NN, subp s i = π i :=
      ⟨Equiv.ofBijective (fun i : Fin NN => (⟨subp s i, (G.subs s hs' i i.2).1⟩ : Fin NN)) (Finite.injective_iff_bijective.1 fun i j e =>
        Fin.ext (((G.subs s hs' i i.2).2 j j.2).resolve_right (not_not.2 (congrArg Fin.val e)))), fun _ => rfl⟩
    obtain ⟨a0, p0, s0, e0, hA⟩ := G.antis
    --> a0 : 0 < nanti;  p0 : 0 < projscale;  s0 : antisign 0 = 1;  e0 : ∀ i < n, prm (anti 0) i = i
    --> hA : ∀ h < nanti, anti h < nperm ∧ antisign h * antisign h = 1 ∧ (h = 0 ∨ antiparent h < h ∧ antisign h = -antisign (antiparent h) ∧ antia h < n ∧ antib h < n ∧ antia h ≠ antib h ∧ (∀ s < nsub, kind (subp s (antia h)) = kind (subp s (antib h))) ∧ ∀ i < n, prm (anti h) i = prm (anti (antiparent h)) (swapn (antia h) (antib h) i))
    set g := actF π⁻¹ f with hg
    have sg : ∀ k < nanti, act (PP G (anti k)) g = cst (antisign k) * g := fun k => by
      --> k : ℕ  ⊢ k < nanti → (act (PP G (anti k))) g = cst (antisign k) * g
      induction k using Nat.strong_induction_on with | _ k ih =>
      --> ih : ∀ m < k, m < nanti → (act (PP G (anti m))) g = cst (antisign m) * g
      intro hk
      --> hk : k < nanti
      obtain ⟨l, -, rfl | ⟨lt, sn, ha, hb, ne, kd, pm⟩⟩ := hA k hk
      --> ih : ∀ m < 0, m < nanti → (act (PP G (anti m))) g = cst (antisign m) * g;  hk : 0 < nanti
      --> l : anti 0 < nperm  ⊢ (act (PP G (anti 0))) g = cst (antisign 0) * g
      · rw [show PP G (anti 0) = ⟨1, fun _ _ => rfl⟩ from act_congr fun i hi => by rw [PP_apply G l, e0 i hi]; rfl, s0, map_one, one_mul]
        --> ⊢ (act { p := 1, fix := ⋯ }) g = g
        exact sext fun x => by rw [ev_act]; /-> x : Conf  ⊢ (ev (x ∘ ⇑{ p := 1, fix := ⋯ }.fin)) g = (ev x) g -/ rfl
      --> l : anti k < nperm;  lt : antiparent k < k;  sn : antisign k = -antisign (antiparent k)
      --> ha : antia k < n;  hb : antib k < n;  ne : antia k ≠ antib k
      --> kd : ∀ s < nsub, kind (subp s (antia k)) = kind (subp s (antib k))
      --> pm : ∀ i < n, prm (anti k) i = prm (anti (antiparent k)) (swapn (antia k) (antib k) i)
      have w : act (swp _ _ ha hb) g = -g := by
        rw [act_eq, swp_fin, hg, actF_mul, Equiv.swap_mul_eq_mul_swap, inv_inv, ← actF_mul, hf, map_neg]
        --> ⊢ π ⟨antia k, ⋯⟩ ≠ π ⟨antib k, ⋯⟩
        · simpa using ne
        --> ⊢ kind ↑(π ⟨antia k, ⋯⟩) = kind ↑(π ⟨antib k, ⋯⟩)
        · simpa only [← hπ] using kd s hs'
      --> w : (act (swp (antia k) (antib k) ha hb)) g = -g
      rw [← act_act (σ := PP G (anti (antiparent k))) (τ := swp _ _ ha hb), w, map_neg, ih _ lt (by omega), sn, map_neg, neg_mul]
      --> ⊢ ∀ i < n, (PP G (anti k)).p i = (PP G (anti (antiparent k))).p ((swp (antia k) (antib k) ha hb).p i)
      intro i hi; rw [PP_apply G l, PP_apply G (hA _ (by omega)).1, pm i hi]; /-> i : ℕ;  hi : i < n  ⊢ prm (anti (antiparent k)) (swapn (antia k) (antib k) i) = prm (anti (antiparent k)) … -/ exact congrArg _ (Equiv.swap_apply_def _ _ _).symm
    have p := h R g (hs.cp _)
    --> p : 0 ≤ ∑ s ∈ range nperm, ∑ t ∈ range nperm, projsum s t * BB R ((act (PP G s)) g) ((act (PP G t)) g)
    refine nonneg_of_mul_nonneg_right (a := projscale * nanti) (p.trans ?_) (by positivity)
    --> ⊢ ∑ s ∈ range nperm, ∑ t ∈ range nperm, projsum s t * BB R ((act (PP G s)) g) ((act (PP G t)) g) ≤ projscale * ↑nanti * …
    rw [mul_sum]; refine sum_le_sum fun t ht => ?_
    --> t : ℕ;  ht : t ∈ range nperm
    --> ⊢ ∑ t_1 ∈ range nperm, projsum t t_1 * BB R ((act (PP G t)) g) ((act (PP G t_1)) g) ≤ projscale * ↑nanti * …
    rw [mem_range] at ht
    --> ht : t < nperm
    have c : ∑ u ∈ range nperm, projsum t u * BB R (act (PP G t) g) (act (PP G u) g) = projscale * nanti * BB R (act (PP G t) g) (act (PP G t) g) := by
      rw [sum_lt fun u hu => by rw [G.complete t ht u hu, mul_assoc, sum_mul], ← mul_sum, sum_comm, mul_assoc,
        sum_lt (g := fun _ => BB R (act (PP G t) g) (act (PP G t) g)), sum_const, card_range, nsmul_eq_mul]
      --> ⊢ ∀ i < nanti, ∑ x ∈ range nperm, (if pmul t (anti i) = x then antisign i else 0) * BB R ((act (PP G t)) g) ((act (PP G x)) g) = …
      intro k hk
      --> k : ℕ;  hk : k < nanti  ⊢ ∑ x ∈ range nperm, (if pmul t (anti k) = x then antisign k else 0) * … = …
      simp only [ite_mul, zero_mul]
      --> ⊢ (∑ x ∈ range nperm, if pmul t (anti k) = x then antisign k * … else 0) = …
      have := (BB_bil R).sum_right (act (PP G t) g) {0} (fun _ => antisign k) fun _ => act (PP G t) g
      --> this : BB R ((act (PP G t)) g) (∑ p ∈ {0}, antisign k • (act (PP G t)) g) = ∑ p ∈ {0}, antisign k * BB R ((act (PP G t)) g) ((act (PP G t)) g)
      simp only [sum_singleton, smul_cst] at this
      --> this : BB R ((act (PP G t)) g) (cst (antisign k) * (act (PP G t)) g) = …
      rw [sum_pick (G.mul t ht _ (hA k hk).1).1, ← PP_mul G ht (hA k hk).1, sg k hk, map_mul, act_cst, this, ← mul_assoc, (hA k hk).2.1, one_mul]
    let ρ := π * (PP G t).fin⁻¹
    have hρ : ∀ i : Fin NN, i < n → subp s (prm (pinv t) i) = ρ i := fun i hi => by
      --> i : Fin NN;  hi : ↑i < n  ⊢ subp s (prm (pinv t) ↑i) = ↑(ρ i)
      have q := G.inv t ht i hi
      --> q : prm t ↑i < n ∧ prm (pinv t) ↑i < n ∧ prm (pinv t) (prm t ↑i) = ↑i ∧ prm t (prm (pinv t) ↑i) = ↑i
      refine (hπ ⟨_, q.2.1.trans_le n_NN⟩).trans (congrArg (fun j => (π j).1) (Equiv.Perm.eq_inv_iff_eq.2 (Fin.ext ?_)))
      --> ⊢ ↑((PP G t).fin ⟨prm (pinv t) ↑i, ⋯⟩) = ↑i
      simp only [Prm.fin_apply, PP_apply G ht, q.2.2.2]
    rw [c]; gcongr
    --> ⊢ BB R ((act (PP G t)) g) ((act (PP G t)) g) ≤ …
    refine (BB_le G R _).trans_eq ?_
    --> ⊢ (II R) (WW i0 i1 ((act (PP G t)) g)) = …
    rw [← II_actF R ρ, actF_WW, act_eq, hg, actF_mul, actF_mul, show ρ * (PP G t).fin * π⁻¹ = 1 by simp [ρ], actF_one,
      show subp s (prm (pinv t) 0) = ρ i0 from hρ i0 n0, show subp s (prm (pinv t) 1) = ρ i1 from hρ i1 n1]
    --> ⊢ (II R) (WW (ρ i0) (ρ i1) f) = ∑ i, ∑ j, (if ↑(ρ i0) = ↑i ∧ ↑(ρ i1) = ↑j then 1 else 0) * (II R) (WW i j f)
    simp [Fin.val_inj, ite_and]
  have := sum_nonneg fun s hs => one s (mem_range.1 hs)
  --> this : 0 ≤ ∑ i ∈ range nsub, ∑ t ∈ range nperm, ∑ i_1, ∑ j, (if subp i (prm (pinv t) 0) = ↑i_1 ∧ subp i (prm (pinv t) 1) = ↑j then 1 else 0) * (II R) (WW i_1 j f)
  refine nonneg_of_mul_nonneg_right (a := (covered 0 1 : ℝ)) (this.trans_eq ?_) (by exact_mod_cast G.cover.1)
  --> ⊢ ∑ i ∈ range nsub, ∑ t ∈ range nperm, ∑ i_1, ∑ j, (if subp i (prm (pinv t) 0) = ↑i_1 ∧ subp i (prm (pinv t) 1) = ↑j then 1 else 0) * (II R) (WW i_1 j f) = ↑(covered 0 1) * …
  rw [sum_swap4]; simp only [mul_sum]
  --> ⊢ ∑ c, ∑ e, ∑ a ∈ range nsub, ∑ b ∈ range nperm, (if subp a (prm (pinv b) 0) = ↑c ∧ subp a (prm (pinv b) 1) = ↑e then 1 else 0) * (II R) (WW c e f) = ∑ x, ∑ i, ↑(covered 0 1) * if x = i then 0 else (II R) (WW x i f)
  refine sum_congr rfl fun i _ => sum_congr rfl fun j _ => ?_
  --> i : Fin NN;  x✝¹ : i ∈ univ;  j : Fin NN;  x✝ : j ∈ univ
  --> ⊢ ∑ a ∈ range nsub, ∑ b ∈ range nperm, (if subp a (prm (pinv b) 0) = ↑i ∧ subp a (prm (pinv b) 1) = ↑j then 1 else 0) * (II R) (WW i j f) = ↑(covered 0 1) * if i = j then 0 else (II R) (WW i j f)
  trans covered i j * II R (WW i j f)
  --> ⊢ … = ↑(covered ↑i ↑j) * (II R) (WW i j f)
  · simp only [covered, Nat.cast_sum, sum_mul, Nat.cast_ite, Nat.cast_one, Nat.cast_zero]
  --> ⊢ ↑(covered ↑i ↑j) * (II R) (WW i j f) = ↑(covered 0 1) * if i = j then 0 else (II R) (WW i j f)
  · rw [G.cover.2 i i.2 j j.2]; /-> ⊢ ↑(if ↑i = ↑j then 0 else covered 0 1) * (II R) (WW i j f) = … -/ simp [Fin.val_inj]

theorem conclusion (G : Shared)
    (h : ∀ R f, Supp R f → 0 ≤ ∑ s ∈ range nperm, ∑ t ∈ range nperm, projsum s t * BB R (act (PP G s) f) (act (PP G t) f)) : Claim claimed := by
  intro ψ hψ hc ha
  --> ψ : (Fin (neutrons + protons) → Space) → ℝ;  hψ : ContDiff ℝ (↑⊤) ψ;  hc : HasCompactSupport ψ
  --> ha : ∀ (i j : Fin (neutrons + protons)), i ≠ j → Alike ↑i ↑j → ∀ (x : Fin (neutrons + protons) → Space), ψ (x ∘ ⇑(Equiv.swap i j)) = -ψ x
  --> ⊢ claimed * ∫ (x : Fin (neutrons + protons) → Space), ψ x ^ 2 ≤ ∫ (x : Fin (neutrons + protons) → Space), kinetic (fun x => 1 / 41.47) ψ x + ∑ i, ∑ j < i, force ‖x i - x j‖ * ψ x * ((1 - majorana) * ψ x + majorana * ψ (x ∘ ⇑(Equiv.swap i j)))
  obtain ⟨R, hR⟩ := hc.isCompact.isBounded.subset_closedBall 0
  --> R : ℝ;  hR : tsupport ψ ⊆ Metric.closedBall 0 R
  let f := smk ψ hψ
  have hs : Supp R f := fun x hx => image_eq_zero_of_notMem_tsupport (f := ψ) (x := x) fun m => hx (ball_box R (hR m))
  have hf : Anti f := fun i j ne k => sext fun x => by
    --> i j : Fin NN;  ne : i ≠ j;  k : kind ↑i = kind ↑j;  x : Conf
    --> ⊢ (ev x) ((actF (Equiv.swap i j)) f) = (ev x) (-f)
    have := (G.kinds i i.2 j j.2).resolve_left (not_not.2 k)
    --> this : (↑i < nneu ∧ ↑j < nneu ∨ nneu ≤ ↑i ∧ nneu ≤ ↑j) ∧ ↑i % 2 = ↑j % 2
    rw [show nneu = neutrons from rfl] at this
    --> this : (↑i < neutrons ∧ ↑j < neutrons ∨ neutrons ≤ ↑i ∧ neutrons ≤ ↑j) ∧ ↑i % 2 = ↑j % 2
    rw [ev_actF, map_neg]; /-> ⊢ (ev (x ∘ ⇑(Equiv.swap i j))) f = -(ev x) f -/ exact ha i j ne ⟨by omega, this.2⟩ x
  have e1 : ∫ x, ψ x ^ 2 = II R (f ^ 2) := (Supp.full (f := f ^ 2) fun x hx => by simp [hs x hx]).symm
  have e2 := Supp.full (R := R) (f := cst (41.47 / 2) * totK f + ∑ i, ∑ j ∈ Iio i, potE i j f) fun x hx => by
    --> x : Conf;  hx : x ∉ Box R  ⊢ (ev x) (cst (41.47 / 2) * totK f + ∑ i, ∑ j < i, potE i j f) = 0
    simp [totK, dF, potE, exch, hs x hx, hs.dv _ x hx]
  --> e2 : (II R) (cst (41.47 / 2) * totK f + ∑ i, ∑ j < i, potE i j f) = ∫ (x : Conf), (ev x) (cst (41.47 / 2) * totK f + ∑ i, ∑ j < i, potE i j f)
  refine le_of_le_of_eq ?_ (e2.trans (integral_congr_ae (ae_of_all _ fun x => ?_)))
  swap
  --> x : Conf
  --> ⊢ (fun x => (ev x) (cst (41.47 / 2) * totK f + ∑ i, ∑ j < i, potE i j f)) x = (fun x => …) x
  · simp only [kinetic, totK, potE, exch, map_add, map_mul, map_sum, map_pow, ev_cst, mul_sum, dF, ev_dv, ev_VF, ev_actF, f, ev_smk]
    --> ⊢ ∑ x_1, ∑ x_2, 41.47 / 2 * (fderiv ℝ (fun y => ψ y) x) (Pi.single x_1 (EuclideanSpace.single x_2 1)) ^ 2 + ∑ x_1, ∑ x_2 < x_1, force ‖x x_1 - x x_2‖ * ((1 - majorana) * ψ x ^ 2 + majorana * (ψ x * ψ (x ∘ ⇑(Equiv.swap x_1 x_2)))) = ∑ x_1, ∑ x_2, (fderiv ℝ ψ x) (Pi.single x_1 (EuclideanSpace.single x_2 1)) ^ 2 / (2 * (1 / 41.47)) + …
    refine congrArg₂ _ (sum_congr rfl fun i _ => sum_congr rfl fun j _ => ?_) (sum_congr rfl fun i _ => sum_congr rfl fun j _ => ?_) <;> ring
  --> ⊢ … ≤ (II R) (cst (41.47 / 2) * totK f + ∑ i, ∑ j < i, potE i j f)
  have p := pairs_nonneg G h hs hf
  --> p : 0 ≤ ∑ i, ∑ j, if i = j then 0 else (II R) (WW i j f)
  have x := exch_le R hf
  --> x : (∑ i, ∑ j, if i = j then 0 else (II R) (exch i j f)) ≤ exchange * (II R) (f ^ 2)
  obtain ⟨k0, ε0, x0, kin, en⟩ := G.final
  --> k0 : 0 ≤ kq;  ε0 : 0 ≤ eps;  x0 : eone ≤ 0
  --> kin : (kq * ↑nall + 2 * eps * ↑nall * (↑nall - 1)) * ell ^ 2 ≤ 41.47 / 2
  --> en : 2 * claimed ≤ ↑nall * (↑nall - 1) * (ezero - eps) + eone * exchange
  rw [nall_eq] at kin en
  --> kin : (kq * ↑NN + 2 * eps * ↑NN * (↑NN - 1)) * ell ^ 2 ≤ 41.47 / 2
  --> en : 2 * claimed ≤ ↑NN * (↑NN - 1) * (ezero - eps) + eone * exchange
  have v : ∑ i, ∑ j, (if i = j then 0 else II R (potE i j f)) = 2 * ∑ i, ∑ j ∈ Iio i, II R (potE i j f) := by
    simpa only [Fin.val_inj, Fin.val_fin_lt, ← sum_filter, filter_gt_eq_Iio] using
      sum_offdiag (fun i j => II R (potE i j f)) (fun i j => by rw [potE, potE, exch, exch, Equiv.swap_comm, VF_comm]) Fin.val
  have k : ∑ i, ∑ j, (if i = j then 0 else II R (relK i j f)) ≤ 2 * NN * II R (totK f) := by
    have : ∀ i j, (if i = j then 0 else II R (relK i j f)) = II R (relK i j f) := fun i j => by split_ifs with e <;> simp [relK, e]
    simp only [this, ← map_sum, ← II_cst]
    --> ⊢ (II R) (∑ x, ∑ x_1, relK x x_1 f) ≤ (II R) (cst (2 * ↑NN) * totK f)
    refine II_mono R fun x => ?_
    --> x : Conf  ⊢ (ev x) (∑ x, ∑ x_1, relK x x_1 f) ≤ (ev x) (cst (2 * ↑NN) * totK f)
    simp only [relK, totK, map_sum, map_mul (ev x), ev_cst, map_pow, map_sub]
    --> ⊢ ∑ x_1, ∑ x_2, ∑ x_3, ((ev x) (dF x_1 x_3 f) - (ev x) (dF x_2 x_3 f)) ^ 2 ≤ 2 * ↑NN * ∑ x_1, ∑ x_2, (ev x) (dF x_1 x_2 f) ^ 2
    rw [sum_rot3]; conv_rhs => rw [sum_comm, mul_sum]
    --> ⊢ ∑ c, ∑ a, ∑ b, ((ev x) (dF a c f) - (ev x) (dF b c f)) ^ 2 ≤ ∑ i, 2 * ↑NN * ∑ x_1, (ev x) (dF x_1 i f) ^ 2
    refine sum_le_sum fun c _ => ?_
    --> c : Fin 3;  x✝ : c ∈ univ
    --> ⊢ ∑ a, ∑ b, ((ev x) (dF a c f) - (ev x) (dF b c f)) ^ 2 ≤ 2 * ↑NN * ∑ x_1, (ev x) (dF x_1 c f) ^ 2
    simp only [sub_sq, sum_add_distrib, sum_sub_distrib, sum_const, card_univ, Fintype.card_fin, nsmul_eq_mul, ← mul_sum, ← sum_mul]
    --> ⊢ ↑NN * ∑ x_1, (ev x) (dF x_1 c f) ^ 2 - (2 * ∑ i, (ev x) (dF i c f)) * ∑ i, (ev x) (dF i c f) + ↑NN * ∑ x_1, (ev x) (dF x_1 c f) ^ 2 ≤ …
    linarith [sq_nonneg (∑ i, ev x (dF i c f))]
  have cs : ∀ a : ℝ, ∑ i : Fin NN, ∑ j, (if i = j then 0 else a) = NN * (NN - 1) * a := fun a => by
    --> a : ℝ  ⊢ (∑ i, ∑ j, if i = j then 0 else a) = ↑NN * (↑NN - 1) * a
    have : ∀ i j : Fin NN, (if i = j then 0 else a) = a - if i = j then a else 0 := fun i j => by split_ifs <;> ring
    simp only [this, sum_sub_distrib, sum_ite_eq, mem_univ, if_true, sum_const, card_univ, Fintype.card_fin, nsmul_eq_mul]; /-> ⊢ ↑NN * (↑NN * a) - ↑NN * a = ↑NN * (↑NN - 1) * a -/ ring
  have s1 : ∀ (q : Prop) [Decidable q] (a b : ℝ), (if q then 0 else a + b) = (if q then 0 else a) + if q then 0 else b := by intros; /-> q✝ : Prop  ⊢ (if q✝ then 0 else a✝ + b✝) = (if q✝ then 0 else a✝) + if q✝ then 0 else b✝ -/ split_ifs <;> simp
  have s2 : ∀ (q : Prop) [Decidable q] (a b : ℝ), (if q then 0 else a * b) = a * if q then 0 else b := by intros; /-> q✝ : Prop  ⊢ (if q✝ then 0 else a✝ * b✝) = a✝ * if q✝ then 0 else b✝ -/ split_ifs <;> simp
  simp only [WW, map_add (II R), II_cst, s1, s2, sum_add_distrib, ← mul_sum, cs, v] at p
  --> p : 0 ≤ (kq * ell ^ 2 * ∑ i, ∑ i_1, if i = i_1 then 0 else (II R) (relK i i_1 f)) + 4 * eps * ell ^ 2 * (↑NN * (↑NN - 1) * (II R) (totK f)) + 2 * ∑ i, ∑ j < i, (II R) (potE i j f) + (eps - ezero) * (↑NN * (↑NN - 1) * (II R) (f ^ 2)) + -eone * ∑ i, ∑ i_1, if i = i_1 then 0 else (II R) (exch i i_1 f)
  have t0 : 0 ≤ II R (totK f) := II_nonneg R fun x => by simp only [totK, map_sum, map_pow]; /-> x : Conf  ⊢ 0 ≤ ∑ x_1, ∑ x_2, (ev x) (dF x_1 x_2 f) ^ 2 -/ positivity
  have f0 : 0 ≤ II R (f ^ 2) := II_nonneg R fun x => by rw [map_pow]; /-> x : Conf  ⊢ 0 ≤ (ev x) f ^ 2 -/ positivity
  simp only [e1, map_add, II_cst, map_sum]
  --> ⊢ claimed * (II R) (f ^ 2) ≤ 41.47 / 2 * (II R) (totK f) + ∑ x, ∑ x_1 < x, (II R) (potE x x_1 f)
  generalize (41.47 / 2 : ℝ) = mass at kin ⊢
  --> mass : ℝ;  kin : (kq * ↑NN + 2 * eps * ↑NN * (↑NN - 1)) * ell ^ 2 ≤ mass
  --> ⊢ claimed * (II R) (f ^ 2) ≤ mass * (II R) (totK f) + ∑ x, ∑ x_1 < x, (II R) (potE x x_1 f)
  linarith [mul_le_mul_of_nonneg_right kin t0, mul_le_mul_of_nonneg_right en f0, mul_le_mul_of_nonpos_left x x0,
    mul_le_mul_of_nonneg_left k (mul_nonneg k0 (sq_nonneg ell))]

/-! ## The upper bound. First, Gauss-Jordan elimination -/

abbrev Mat := ℕ → ℕ → ℝ
def sweep (k : ℕ) (M : Mat) : Mat := fun i j => if i = k then (if j = k then 1 / M k k else -M k j * (1 / M k k))
  else if j = k then M i k * (1 / M k k) else M i j - M i k * M k j * (1 / M k k)
def swept (M : Mat) : ℕ → Mat | 0 => M | k + 1 => sweep k (swept M k)
def mv (M : Mat) (v : ℕ → ℝ) (i : ℕ) : ℝ := ∑ j ∈ range 6, M i j * v j
def qf (M : Mat) (v : ℕ → ℝ) : ℝ := ∑ i ∈ range 6, ∑ j ∈ range 6, v i * M i j * v j
def toM (M : Mat) : Matrix (Fin 6) (Fin 6) ℝ := Matrix.of fun i j => M i j
structure PD (M : Mat) : Prop where
  symm : ∀ i j, M i j = M j i
  pos : ∃ a > 0, ∀ v, a * ∑ i ∈ range 6, v i ^ 2 ≤ qf M v
lemma PD.nonneg {M} (h : PD M) (v) : 0 ≤ qf M v := by obtain ⟨a, a0, ha⟩ := h.pos; /-> a : ℝ;  a0 : a > 0;  ha : ∀ (v : ℕ → ℝ), a * ∑ i ∈ range 6, v i ^ 2 ≤ qf M v -/ exact le_trans (by positivity) (ha v)
lemma qf_add (A B : Mat) (v) : qf (fun i j => A i j + B i j) v = qf A v + qf B v := by simp only [qf, mul_add, add_mul, sum_add_distrib]
lemma PD.add {A B : Mat} (h : PD A) (s : ∀ i j, B i j = B j i) (p : ∀ v, 0 ≤ qf B v) : PD fun i j => A i j + B i j := by
  obtain ⟨a, a0, ha⟩ := h.pos
  --> a : ℝ;  a0 : a > 0;  ha : ∀ (v : ℕ → ℝ), a * ∑ i ∈ range 6, v i ^ 2 ≤ qf A v
  exact ⟨fun i j => by rw [h.symm, s], a, a0, fun v => by rw [qf_add]; /-> v : ℕ → ℝ  ⊢ a * ∑ i ∈ range 6, v i ^ 2 ≤ qf A v + qf B v -/ linarith [ha v, p v]⟩
lemma mv_split (M : Mat) (v) {k} (hk : k < 6) (i) : mv M v i = M i k * v k + ∑ j ∈ (range 6).erase k, M i j * v j :=
  (add_sum_erase _ (fun j => M i j * v j) (mem_range.2 hk)).symm
lemma sweep_mv {M : Mat} {k} (hk : k < 6) (p : M k k ≠ 0) (v i) :
    mv M (fun j => if j = k then mv (sweep k M) v k else v j) i = if i = k then v k else mv (sweep k M) v i := by
  have a : ∀ t, ∑ j ∈ (range 6).erase k, M i j * (if j = k then t else v j) = ∑ j ∈ (range 6).erase k, M i j * v j :=
    fun t => sum_congr rfl fun j hj => by rw [if_neg (ne_of_mem_erase hj)]
  have b : ∀ i, ∑ j ∈ (range 6).erase k, sweep k M i j * v j = (if i = k then 0 else 1) * ∑ j ∈ (range 6).erase k, M i j * v j
      - (if i = k then 1 else M i k) / M k k * ∑ j ∈ (range 6).erase k, M k j * v j := fun i => by
    --> a : ∀ (t : ℝ), (∑ j ∈ (range 6).erase k, M i✝ j * if j = k then t else v j) = ∑ j ∈ (range 6).erase k, M i✝ j * v j
    --> ⊢ ∑ j ∈ (range 6).erase k, sweep k M i j * v j = (if i = k then 0 else 1) * ∑ j ∈ (range 6).erase k, M i j * v j - (if i = k then 1 else M i k) / M k k * ∑ j ∈ (range 6).erase k, M k j * v j
    simp only [mul_sum, ← sum_sub_distrib]
    --> ⊢ … = ∑ x ∈ (range 6).erase k, ((if i = k then 0 else 1) * (M i x * v x) - … * (M k x * v x))
    exact sum_congr rfl fun j hj => by simp only [sweep, if_neg (ne_of_mem_erase hj)]; /-> j : ℕ;  hj : j ∈ (range 6).erase k  ⊢ (if i = k then -M k j * (1 / M k k) else M i j - M i k * M k j * (1 / M k k)) * v j = (if i = k then 0 else 1) * (M i j * v j) - … * (M k j * v j) -/ split_ifs <;> ring
  simp only [mv_split _ _ hk, a, b]
  by_cases e : i = k <;> simp only [sweep, e, if_true, if_false] <;> field_simp <;> ring
lemma PD.swept {M} (h : PD M) : ∀ k ≤ 6, (∀ j < k, 0 < swept M j j j) ∧
    ∀ v i, mv M (fun j => if j < k then mv (swept M k) v j else v j) i = if i < k then v i else mv (swept M k) v i := fun k => by
  --> ⊢ k ≤ 6 → (∀ j < k, 0 < _root_.swept M j j j) ∧ ∀ (v : ℕ → ℝ) (i : ℕ), mv M (fun j => if j < k then mv (_root_.swept M k) v j else v j) i = if i < k then v i else mv (_root_.swept M k) v i
  induction k with
  --> ⊢ 0 ≤ 6 → (∀ j < 0, 0 < _root_.swept M j j j) ∧ ∀ (v : ℕ → ℝ) (i : ℕ), mv M (fun j => if j < 0 then mv (_root_.swept M 0) v j else v j) i = if i < 0 then v i else mv (_root_.swept M 0) v i
  | zero => simp [_root_.swept]
  | succ k ih =>
    --> ih : k ≤ 6 → (∀ j < k, 0 < _root_.swept M j j j) ∧ ∀ (v : ℕ → ℝ) (i : ℕ), mv M (fun j => if j < k then mv (_root_.swept M k) v j else v j) i = if i < k then v i else mv (_root_.swept M k) v i
    --> ⊢ k + 1 ≤ 6 → (∀ j < k + 1, 0 < _root_.swept M j j j) ∧ ∀ (v : ℕ → ℝ) (i : ℕ), mv M (fun j => if j < k + 1 then mv (_root_.swept M (k + 1)) v j else v j) i = if i < k + 1 then v i else mv (_root_.swept M (k + 1)) v i
    intro hk
    --> hk : k + 1 ≤ 6
    obtain ⟨ps, inv⟩ := ih (by omega)
    --> ps : ∀ j < k, 0 < _root_.swept M j j j
    --> inv : ∀ (v : ℕ → ℝ) (i : ℕ), mv M (fun j => if j < k then mv (_root_.swept M k) v j else v j) i = if i < k then v i else mv (_root_.swept M k) v i
    have p : 0 < _root_.swept M k k k := by
      obtain ⟨a, a0, ha⟩ := h.pos
      --> a : ℝ;  a0 : a > 0;  ha : ∀ (v : ℕ → ℝ), a * ∑ i ∈ range 6, v i ^ 2 ≤ qf M v
      let v (j : ℕ) : ℝ := if j = k then 1 else 0
      refine lt_of_lt_of_le (mul_pos a0 (sum_pos' (fun _ _ => sq_nonneg _) ⟨k, mem_range.2 hk, by simp [v]⟩))
        ((ha fun j => if j < k then mv (_root_.swept M k) v j else v j).trans_eq ?_)
      --> ⊢ (qf M fun j => if j < k then mv (_root_.swept M k) v j else v j) = _root_.swept M k k k
      rw [show ∀ x, qf M x = ∑ i ∈ range 6, x i * mv M x i from fun x => by simp only [qf, mv, mul_assoc, mul_sum]]
      --> ⊢ ∑ i ∈ range 6, (if i < k then mv (_root_.swept M k) v i else v i) * mv M (fun j => …) i = _root_.swept M k k k
      simp only [inv]; rw [sum_eq_single_of_mem k (mem_range.2 hk)]
      --> ⊢ ((if k < k then mv (_root_.swept M k) v k else v k) * if k < k then v k else mv (_root_.swept M k) v k) = _root_.swept M k k k
      · simp [mv, v, show k < 6 from hk]
      --> ⊢ ∀ b ∈ range 6, b ≠ k → ((if b < k then mv (_root_.swept M k) v b else v b) * if b < k then v b else mv (_root_.swept M k) v b) = 0
      · intro j _ hj; /-> j : ℕ;  a✝ : j ∈ range 6;  hj : j ≠ k  ⊢ ((if j < k then mv (_root_.swept M k) v j else v j) * if j < k then v j else mv (_root_.swept M k) v j) = 0 -/ by_cases l : j < k <;> simp [v, hj, l]
    refine ⟨fun j hj => (Nat.lt_succ_iff_lt_or_eq.1 hj).elim (ps j) (· ▸ p), fun v i => ?_⟩
    --> v : ℕ → ℝ;  i : ℕ
    have := inv (fun j => if j = k then mv (sweep k (_root_.swept M k)) v k else v j) i
    --> this : mv M (fun j => if j < k then mv (_root_.swept M k) (fun j => if j = k then mv (sweep k (_root_.swept M k)) v k else v j) j else if j = k then mv (sweep k (_root_.swept M k)) v k else v j) i = if i < k then if i = k then mv (sweep k (_root_.swept M k)) v k else v i else mv (_root_.swept M k) (fun j => if j = k then mv (sweep k (_root_.swept M k)) v k else v j) i
    simp only [sweep_mv hk p.ne'] at this
    --> this : mv M (fun j => if j < k then if j = k then v k else mv (sweep k (_root_.swept M k)) v j else …) i = if i < k then … else if i = k then v k else mv (sweep k (_root_.swept M k)) v i
    refine Eq.trans (congrArg (mv M · i) (funext fun j => ?_)) (this.trans ?_) <;> split_ifs <;> first | omega | rfl | (subst_vars; rfl)
lemma PD.inv {M} (h : PD M) : toM M * toM (_root_.swept M 6) = 1 := by
  ext i j
  --> i j : Fin 6  ⊢ (toM M * toM (_root_.swept M 6)) i j = 1 i j
  have := (h.swept 6 le_rfl).2 (fun t => if t = j then 1 else 0) i
  --> this : mv M (fun j_1 => if j_1 < 6 then mv (_root_.swept M 6) (fun t => if t = ↑j then 1 else 0) j_1 else if j_1 = ↑j then 1 else 0) ↑i = if ↑i < 6 then if ↑i = ↑j then 1 else 0 else mv (_root_.swept M 6) (fun t => if t = ↑j then 1 else 0) ↑i
  rw [mv, sum_range] at this
  --> this : (∑ i_1, M ↑i ↑i_1 * if ↑i_1 < 6 then mv (_root_.swept M 6) (fun t => if t = ↑j then 1 else 0) ↑i_1 else if ↑i_1 = ↑j then 1 else 0) = …
  simpa [mv, Matrix.mul_apply, toM, Matrix.one_apply, Fin.val_inj] using this
lemma PD.det {M} (h : PD M) : (toM M).det = ∏ k ∈ range 6, _root_.swept M k k k := by
  let T (k i j : ℕ) := if k ≤ i ∧ k ≤ j then _root_.swept M k i j else 0
  have ps := (h.swept 6 le_rfl).1
  --> ps : ∀ j < 6, 0 < _root_.swept M j j j
  have sy : ∀ k i j, k ≤ i → k ≤ j → _root_.swept M k i j = _root_.swept M k j i := fun k => by
    --> k : ℕ  ⊢ ∀ (i j : ℕ), k ≤ i → k ≤ j → _root_.swept M k i j = _root_.swept M k j i
    induction k with
    --> ⊢ ∀ (i j : ℕ), 0 ≤ i → 0 ≤ j → _root_.swept M 0 i j = _root_.swept M 0 j i
    | zero => exact fun i j _ _ => h.symm i j
    | succ k ih =>
      --> ih : ∀ (i j : ℕ), k ≤ i → k ≤ j → _root_.swept M k i j = _root_.swept M k j i
      --> ⊢ ∀ (i j : ℕ), k + 1 ≤ i → k + 1 ≤ j → _root_.swept M (k + 1) i j = _root_.swept M (k + 1) j i
      intro i j hi hj
      --> i j : ℕ;  hi : k + 1 ≤ i;  hj : k + 1 ≤ j
      simp only [_root_.swept, sweep, show i ≠ k by omega, show j ≠ k by omega, if_false]
      --> ⊢ _root_.swept M k i j - _root_.swept M k i k * _root_.swept M k k j * (1 / _root_.swept M k k k) = _root_.swept M k j i - _root_.swept M k j k * _root_.swept M k k i * (1 / _root_.swept M k k k)
      rw [ih i j (by omega) (by omega), ih i k (by omega) le_rfl, ih k j le_rfl (by omega)]; /-> ⊢ _root_.swept M k j i - _root_.swept M k k i * _root_.swept M k j k * (1 / _root_.swept M k k k) = … -/ ring
  have st : ∀ i j, ∀ k < 6, T k k i / _root_.swept M k k k * T k k j = T k i j - T (k + 1) i j := fun i j k hk => by
    --> i j k : ℕ;  hk : k < 6  ⊢ T k k i / _root_.swept M k k k * T k k j = T k i j - T (k + 1) i j
    have := (ps k hk).ne'
    --> this : _root_.swept M k k k ≠ 0
    by_cases l : k ≤ i ∧ k ≤ j
    --> l : k ≤ i ∧ k ≤ j
    · obtain ⟨a, b⟩ := l
      --> a : k ≤ i;  b : k ≤ j
      have e := sy k k i le_rfl a
      --> e : _root_.swept M k k i = _root_.swept M k i k
      rcases a.eq_or_lt with rfl | a' <;> rcases b.eq_or_lt with rfl | b'
      --> a : k ≤ k;  e : _root_.swept M k k k = _root_.swept M k k k;  b : k ≤ k
      --> ⊢ T k k k / _root_.swept M k k k * T k k k = T k k k - T (k + 1) k k
      · simp [T, this]
      --> a : k ≤ k;  e : _root_.swept M k k k = _root_.swept M k k k;  b' : k < j
      --> ⊢ T k k k / _root_.swept M k k k * T k k j = T k k j - T (k + 1) k j
      · simp [T, this, b]
      --> a' : k < i;  b : k ≤ k  ⊢ T k k i / _root_.swept M k k k * T k k k = T k i k - T (k + 1) i k
      · simp [T, this, a, e]
      --> a' : k < i;  b' : k < j
      · simp [T, a, b, a', b', a'.ne', b'.ne', _root_.swept, sweep, e]; /-> ⊢ _root_.swept M k i k / _root_.swept M k k k * _root_.swept M k k j = _root_.swept M k i k * _root_.swept M k k j * (_root_.swept M k k k)⁻¹ -/ ring
    --> l : ¬(k ≤ i ∧ k ≤ j)
    · simp only [T]; /-> ⊢ ((if k ≤ k ∧ k ≤ i then _root_.swept M k k i else 0) / _root_.swept M k k k * if k ≤ k ∧ k ≤ j then _root_.swept M k k j else 0) = (if k ≤ i ∧ k ≤ j then _root_.swept M k i j else 0) - if k + 1 ≤ i ∧ k + 1 ≤ j then _root_.swept M (k + 1) i j else 0 -/ split_ifs <;> first | omega | simp
  have : toM M = (toM fun k i => T k k i / _root_.swept M k k k).transpose * toM fun k j => T k k j := by
    ext i j
    --> i j : Fin 6
    --> ⊢ toM M i j = ((toM fun k i => T k k i / _root_.swept M k k k).transpose * toM fun k j => T k k j) i j
    simp only [Matrix.mul_apply, Matrix.transpose_apply, toM, Matrix.of_apply]
    --> ⊢ M ↑i ↑j = ∑ j_1, T ↑j_1 ↑j_1 ↑i / _root_.swept M ↑j_1 ↑j_1 ↑j_1 * T ↑j_1 ↑j_1 ↑j
    rw [← sum_range fun k => T k k i / _root_.swept M k k k * T k k j, sum_lt (st i j), sum_range_sub']
    --> ⊢ M ↑i ↑j = T 0 ↑i ↑j - T 6 ↑i ↑j
    simp only [T, Nat.zero_le, and_self, if_true, not_le.2 i.2, false_and, if_false, sub_zero]; /-> ⊢ M ↑i ↑j = _root_.swept M 0 ↑i ↑j -/ rfl
  rw [this, Matrix.det_mul, Matrix.det_transpose, Matrix.det_of_upperTriangular, Matrix.det_of_upperTriangular, prod_range, ← prod_mul_distrib]
  --> ⊢ ∏ x, toM (fun k i => T k k i / _root_.swept M k k k) x x * toM (fun k j => T k k j) x x = ∏ i, _root_.swept M ↑i ↑i ↑i
  · exact prod_congr rfl fun k _ => by simp [toM, T, (ps k k.2).ne']
  --> ⊢ (toM fun k j => T k k j).IsUpperTriangular
  all_goals intro i j hij; simp [toM, T, not_le.2 (show j < i from hij)]
lemma PD.det_pos {M} (h : PD M) : 0 < (toM M).det := h.det ▸ prod_pos fun k hk => (h.swept 6 le_rfl).1 k (mem_range.1 hk)

/-! ## Gaussian integrals -/

lemma n_eq : n = 6 := rfl
def gs (M : Mat) : SF := sexp (-∑ c, ∑ i ∈ range 6, ∑ j ∈ range 6, ps i c * cst (M i j) * ps j c)
lemma ev_gs (x M) : ev x (gs M) = Real.exp (-∑ c, qf M fun i => ev x (ps i c)) := by simp only [gs, ev_sexp, map_neg, map_sum, map_mul, ev_cst, qf]
lemma gs_mul (A B : Mat) : gs A * gs B = gs fun i j => A i j + B i j := sext fun x => by
  --> ⊢ (ev x) (gs A * gs B) = (ev x) (gs fun i j => A i j + B i j)
  simp only [map_mul, ev_gs, qf_add, sum_add_distrib, neg_add, Real.exp_add]
def QQ : SF := ∑ c, ∑ i ∈ range 6, ps i c ^ 2
lemma ev_ps6 (x) (i : Fin 6) (c) : ev x (ps i c) = ell⁻¹ * x i c := by rw [ev_ps, dif_pos (show i.1 < n from i.2)]; /-> ⊢ ell⁻¹ * (x ⟨↑i, ⋯⟩).ofLp c = ell⁻¹ * (x i).ofLp c -/ rfl
lemma ev_QQ (x) : ev x QQ = ∑ i, ell⁻¹ ^ 2 * ‖x i‖ ^ 2 := by
  simp only [QQ, sum_range, map_sum, map_pow, ev_ps6, EuclideanSpace.real_norm_sq_eq, mul_pow, mul_sum]; /-> ⊢ ∑ x_1, ∑ x_2, ell⁻¹ ^ 2 * (x x_2).ofLp x_1 ^ 2 = ∑ x_1, ∑ i, ell⁻¹ ^ 2 * (x x_1).ofLp i ^ 2 -/ exact sum_comm
lemma QQ_nonneg (x) : 0 ≤ ev x QQ := by rw [ev_QQ]; /-> ⊢ 0 ≤ ∑ i, ell⁻¹ ^ 2 * ‖x i‖ ^ 2 -/ positivity
def Dec (f : SF) : Prop := ∃ C : ℝ, ∃ a > 0, ∀ x, |ev x f| ≤ C * Real.exp (-a * ev x QQ)
lemma Dec.int {f} (h : Dec f) : Integrable fun x => ev x f := by
  obtain ⟨C, a, a0, h⟩ := h
  --> C a : ℝ;  a0 : a > 0;  h : ∀ (x : Conf), |(ev x) f| ≤ C * Real.exp (-a * (ev x) QQ)
  have e0 := ell_pos
  --> e0 : 0 < ell
  have : Integrable fun y : Space => Real.exp (-(a * ell⁻¹ ^ 2) * ‖y‖ ^ 2) := Integrable.of_integral_ne_zero (by
    --> ⊢ ∫ (a_1 : Space), Real.exp (-(a * ell⁻¹ ^ 2) * ‖a_1‖ ^ 2) ≠ 0
    rw [GaussianFourier.integral_rexp_neg_mul_sq_norm (by positivity)]; /-> ⊢ (Real.pi / (a * ell⁻¹ ^ 2)) ^ (↑(Module.finrank ℝ Space) / 2) ≠ 0 -/ positivity)
  refine ((Integrable.fintype_prod fun _ : Fin NN => this).const_mul C).mono' (ev_cont f).aestronglyMeasurable (ae_of_all _ fun x => (h x).trans_eq ?_)
  --> x : Fin NN → Space
  --> ⊢ C * Real.exp (-a * (ev x) QQ) = C * ∏ i, Real.exp (-(a * ell⁻¹ ^ 2) * ‖x i‖ ^ 2)
  simp only [ev_QQ, mul_sum, Real.exp_sum, neg_mul, mul_assoc]
lemma Dec.bdd {f} (h : Dec f) {g : SF} (B : ℝ) (hg : ∀ x, |ev x g| ≤ B) : Dec (g * f) := by
  obtain ⟨C, a, a0, h⟩ := h
  --> C a : ℝ;  a0 : a > 0;  h : ∀ (x : Conf), |(ev x) f| ≤ C * Real.exp (-a * (ev x) QQ)
  exact ⟨B * C, a, a0, fun x => by rw [map_mul, abs_mul, mul_assoc]; /-> x : Conf  ⊢ |(ev x) g| * |(ev x) f| ≤ B * (C * Real.exp (-a * (ev x) QQ)) -/ exact mul_le_mul (hg x) (h x) (abs_nonneg _) ((abs_nonneg _).trans (hg x))⟩
lemma Dec.cst {f} (h : Dec f) (r) : Dec (cst r * f) := h.bdd |r| fun _ => le_rfl
lemma Dec.mul {f g} (hf : Dec f) (hg : Dec g) : Dec (f * g) := by
  obtain ⟨C, a, a0, h⟩ := hf
  --> C a : ℝ;  a0 : a > 0;  h : ∀ (x : Conf), |(ev x) f| ≤ C * Real.exp (-a * (ev x) QQ)
  exact hg.bdd (|C| * 1) fun x => (h x).trans (by gcongr; /-> x : Conf  ⊢ C ≤ |C| -/ exacts [le_abs_self _, Real.exp_le_one_iff.2 (by nlinarith [QQ_nonneg x])])
lemma Dec.add {f g} (hf : Dec f) (hg : Dec g) : Dec (f + g) := by
  obtain ⟨C, a, a0, h⟩ := hf; obtain ⟨D, b, b0, k⟩ := hg
  --> C a : ℝ;  a0 : a > 0;  h : ∀ (x : Conf), |(ev x) f| ≤ C * Real.exp (-a * (ev x) QQ);  D b : ℝ
  --> b0 : b > 0;  k : ∀ (x : Conf), |(ev x) g| ≤ D * Real.exp (-b * (ev x) QQ)
  refine ⟨|C| + |D|, min a b, by positivity, fun x => ?_⟩
  --> x : Conf  ⊢ |(ev x) (f + g)| ≤ (|C| + |D|) * Real.exp (-min a b * (ev x) QQ)
  have := QQ_nonneg x
  --> this : 0 ≤ (ev x) QQ
  rw [map_add, add_mul]; refine (abs_add_le _ _).trans ((add_le_add (h x) (k x)).trans ?_)
  --> ⊢ C * Real.exp (-a * (ev x) QQ) + D * Real.exp (-b * (ev x) QQ) ≤ |C| * Real.exp (-min a b * (ev x) QQ) + |D| * Real.exp (-min a b * (ev x) QQ)
  gcongr <;> simp [le_abs_self]
lemma Dec.sum {α} {S : Finset α} {f : α → SF} (h : ∀ i ∈ S, Dec (f i)) : Dec (∑ i ∈ S, f i) :=
  sum_induction f Dec (fun _ _ => Dec.add) ⟨0, 1, one_pos, by simp⟩ h
lemma Dec.ps {f} (h : Dec f) {i} (hi : i ∈ range 6) (c) : Dec (ps i c * f) := by
  obtain ⟨C, a, a0, h⟩ := h
  --> C a : ℝ;  a0 : a > 0;  h : ∀ (x : Conf), |(ev x) f| ≤ C * Real.exp (-a * (ev x) QQ)
  refine ⟨(1 + 2 / a) * C, a / 2, by positivity, fun x => ?_⟩
  --> x : Conf  ⊢ |(ev x) (_root_.ps i c * f)| ≤ (1 + 2 / a) * C * Real.exp (-(a / 2) * (ev x) QQ)
  have q := QQ_nonneg x
  --> q : 0 ≤ (ev x) QQ
  have s : ev x (_root_.ps i c) ^ 2 ≤ ev x QQ := by
    simp only [QQ, map_sum, map_pow]; rw [← sum_product']
    --> ⊢ (ev x) (_root_.ps i c) ^ 2 ≤ ∑ x_1 ∈ univ ×ˢ range 6, (ev x) (_root_.ps x_1.2 x_1.1) ^ 2
    exact single_le_sum (f := fun p : Fin 3 × ℕ => ev x (_root_.ps p.2 p.1) ^ 2) (a := (c, i)) (fun _ _ => sq_nonneg _) (by simpa using hi)
  have b : |ev x (_root_.ps i c)| ≤ (1 + 2 / a) * Real.exp (a / 2 * ev x QQ) := by
    refine le_trans ?_ (mul_le_mul_of_nonneg_left (Real.add_one_le_exp _) (by positivity))
    --> ⊢ |(ev x) (_root_.ps i c)| ≤ (1 + 2 / a) * (a / 2 * (ev x) QQ + 1)
    have : (1 + 2 / a) * (a / 2 * ev x QQ + 1) = 1 + ev x QQ + (2 / a + a / 2 * ev x QQ) := by field_simp; /-> ⊢ (a + 2) * (a * (ev x) QQ + 2) = 2 * a * (1 + (ev x) QQ) + (2 ^ 2 + a ^ 2 * (ev x) QQ) -/ ring
    rw [this]; /-> ⊢ |(ev x) (_root_.ps i c)| ≤ 1 + (ev x) QQ + (2 / a + a / 2 * (ev x) QQ) -/ exact le_add_of_le_of_nonneg (by nlinarith [sq_abs (ev x (_root_.ps i c))]) (by positivity)
  rw [map_mul, abs_mul]; refine (mul_le_mul b (h x) (abs_nonneg _) (by positivity)).trans_eq ?_
  --> ⊢ (1 + 2 / a) * Real.exp (a / 2 * (ev x) QQ) * (C * Real.exp (-a * (ev x) QQ)) = …
  rw [mul_mul_mul_comm, ← Real.exp_add]; congr 2; /-> ⊢ a / 2 * (ev x) QQ + -a * (ev x) QQ = -(a / 2) * (ev x) QQ -/ ring
lemma PD.dec {M} (h : PD M) : Dec (gs M) := by
  obtain ⟨a, a0, ha⟩ := h.pos
  --> a : ℝ;  a0 : a > 0;  ha : ∀ (v : ℕ → ℝ), a * ∑ i ∈ range 6, v i ^ 2 ≤ qf M v
  refine ⟨1, a, a0, fun x => ?_⟩
  --> x : Conf  ⊢ |(ev x) (gs M)| ≤ 1 * Real.exp (-a * (ev x) QQ)
  rw [ev_gs, Real.abs_exp, one_mul, Real.exp_le_exp, neg_mul, neg_le_neg_iff, QQ, map_sum, mul_sum]
  --> ⊢ ∑ i, a * (ev x) (∑ i_1 ∈ range 6, ps i_1 i ^ 2) ≤ ∑ c, qf M fun i => (ev x) (ps i c)
  exact sum_le_sum fun c _ => by simpa only [map_sum, map_pow] using ha _
lemma dd_gs {M} (h : PD M) {k} (hk : k < 6) (c) : dd k c (gs M) = ∑ j ∈ range 6, cst (-2 * M k j) * (ps j c * gs M) := by
  have e : ∀ f, dd k c (sexp f) = sexp f * dd k c f := fun f => sext fun x => by simp [dd, ev_dv, ev_sexp, fderiv_exp (ev_diff f x)]
  rw [gs, e, ← gs]
  --> ⊢ gs M * (dd k c) (-∑ c, ∑ i ∈ range 6, ∑ j ∈ range 6, ps i c * cst (M i j) * ps j c) = …
  simp only [map_neg, map_sum, dd_mul, dd_cst, dd_ps, n_eq, hk, true_and, mul_zero, add_zero, sum_add_distrib, ite_and, ite_mul, mul_ite, zero_mul, one_mul, mul_one,
    sum_ite_irrel, sum_const_zero, sum_ite_eq', mem_range, mem_univ, if_true]
  --> ⊢ gs M * -(∑ x ∈ range 6, cst (M k x) * ps x c + ∑ x ∈ range 6, ps x c * cst (M x k)) = …
  rw [← sum_add_distrib, ← sum_neg_distrib, mul_sum]
  --> ⊢ ∑ i ∈ range 6, gs M * -(cst (M k i) * ps i c + ps i c * cst (M i k)) = …
  exact sum_lt fun j _ => by simp only [h.symm j k, map_mul, map_neg, map_ofNat]; /-> j : ℕ;  x✝ : j < 6  ⊢ gs M * -(cst (M k j) * ps j c + ps j c * cst (M k j)) = -2 * cst (M k j) * (ps j c * gs M) -/ ring

lemma exists_IW : ∃ L : SF →ₗ[ℝ] ℝ, ∀ f, Dec f → L f = ∫ x, ev x f := by
  let S : Submodule ℝ SF := ⟨⟨⟨{f | Dec f}, fun a b => Dec.add a b⟩, ⟨0, 1, one_pos, by simp⟩⟩, fun r f h => show Dec _ from smul_cst r f ▸ Dec.cst h r⟩
  obtain ⟨L, hL⟩ := LinearMap.exists_extend (p := S) (⟨⟨fun f => ∫ x, ev x f.1, fun f g => integral_add (Dec.int f.2) (Dec.int g.2)⟩,
    fun r f => integral_const_mul r _⟩ : S →ₗ[ℝ] ℝ)
  --> L : SF →ₗ[ℝ] ℝ
  --> hL : L ∘ₗ S.subtype = { toFun := fun f => ∫ (x : Conf), (ev x) ↑f, map_add' := ⋯, map_smul' := ⋯ }
  exact ⟨L, fun f h => LinearMap.congr_fun hL ⟨f, h⟩⟩
/-- The integral over all space, extended linearly to the functions that don't decay. -/
def IW : SF →ₗ[ℝ] ℝ := exists_IW.choose
lemma Dec.IW {f} (h : Dec f) : IW f = ∫ x, ev x f := exists_IW.choose_spec f h
lemma IW_cst (r f) : IW (cst r * f) = r * IW f := by rw [← smul_cst, map_smul, smul_eq_mul]
def Zzero : ℝ := ∫ x, Real.exp (-ev x QQ)
lemma Zzero_pos : 0 < Zzero := integral_exp_pos (Dec.int (f := sexp (-QQ)) ⟨1, 1, one_pos, by simp [ev_sexp]⟩)

open scoped MatrixOrder in
lemma IW_gs {M} (h : PD M) : IW (gs M) = Zzero * fall (toM M).det := by
  have : (toM M).PosSemidef := by
    refine Matrix.PosSemidef.of_dotProduct_mulVec_nonneg (by ext p q; exact h.symm _ _) fun y =>
      (h.nonneg fun p => if h : p < 6 then y ⟨p, h⟩ else 0).trans_eq ?_
    --> y : Fin 6 → ℝ  ⊢ (qf M fun p => if h : p < 6 then y ⟨p, h⟩ else 0) = star y ⬝ᵥ (toM M).mulVec y
    simp [qf, sum_range, dotProduct, Matrix.mulVec, mul_sum, toM, mul_assoc]
  obtain ⟨B, hB⟩ := CStarAlgebra.nonneg_iff_eq_star_mul_self.1 this.nonneg
  --> B : Matrix (Fin 6) (Fin 6) ℝ;  hB : toM M = star B * B
  have e : ∀ p q : Fin 6, M p q = ∑ k, B k p * B k q := fun p q => congrFun (congrFun hB p) q
  have d : (toM M).det = |B.det| ^ 2 := by rw [hB, sq_abs]; /-> ⊢ (star B * B).det = B.det ^ 2 -/ simp [Matrix.star_eq_conjTranspose, sq]
  have d0 : B.det ≠ 0 := fun z => h.det_pos.ne' (by simp [d, z])
  let E : (Fin 6 × Fin 3 → ℝ) ≃ₗ[ℝ] Conf :=
    { toFun y i := WithLp.toLp 2 fun c => y (i, c), invFun x p := x p.1 p.2, map_add' _ _ := rfl, map_smul' _ _ := rfl, left_inv _ := rfl, right_inv _ := rfl }
  let T : Conf →ₗ[ℝ] Conf := E.toLinearMap ∘ₗ Matrix.toLin' (Matrix.blockDiagonal fun _ : Fin 3 => B) ∘ₗ E.symm.toLinearMap
  have dT : LinearMap.det T = B.det ^ 3 := by simp only [T, LinearMap.det_conj, LinearMap.det_toLin', Matrix.det_blockDiagonal]; /-> ⊢ ∏ k, B.det = B.det ^ 3 -/ simp
  have hT : ∀ x (i : Fin 6) c, T x i c = ∑ j : Fin 6, B i j * x j c := fun x i c => by
    --> x : Conf;  i : Fin 6;  c : Fin 3  ⊢ (T x i).ofLp c = ∑ j, B i j * (x j).ofLp c
    change ∑ p : Fin 6 × Fin 3, Matrix.blockDiagonal (fun _ : Fin 3 => B) (i, c) p * x p.1 p.2 = _
    --> ⊢ ∑ p, Matrix.blockDiagonal (fun x => B) (i, c) p * (x p.1).ofLp p.2 = ∑ j, B i j * (x j).ofLp c
    simp [Fintype.sum_prod_type, Matrix.blockDiagonal_apply]
  have m := integral_map (μ := volume) T.continuous_of_finiteDimensional.aemeasurable (f := fun x => Real.exp (-ev x QQ)) (Continuous.aestronglyMeasurable (by fun_prop))
  --> m : ∫ (y : Conf), Real.exp (-(ev y) QQ) ∂Measure.map (⇑T) volume = ∫ (x : Conf), Real.exp (-(ev (T x)) QQ)
  rw [Measure.map_linearMap_addHaar_eq_smul_addHaar (volume : Measure Conf) (by simpa [dT]), integral_smul_measure, ENNReal.toReal_ofReal (abs_nonneg _)] at m
  --> m : |(LinearMap.det T)⁻¹| • ∫ (x : Conf), Real.exp (-(ev x) QQ) ∂volume = ∫ (x : Conf), Real.exp (-(ev (T x)) QQ)
  rw [h.dec.IW]
  --> ⊢ ∫ (x : Conf), (ev x) (gs M) = Zzero * fall (toM M).det
  refine Eq.trans (integral_congr_ae (ae_of_all _ fun x => ?_)) (m.symm.trans ?_)
  --> x : Conf  ⊢ (fun x => (ev x) (gs M)) x = Real.exp (-(ev (T x)) QQ)
  · simp only [ev_gs, QQ, map_sum, map_pow, qf, sum_range, ev_ps6, hT, e]; congr 2
    --> ⊢ ∑ c, ∑ x_1, ∑ x_2, (ell⁻¹ * (x x_1).ofLp c * ∑ k, B k x_1 * B k x_2) * (ell⁻¹ * (x x_2).ofLp c) = ∑ x_1, ∑ x_2, (ell⁻¹ * ∑ x_3, B x_2 x_3 * (x x_3).ofLp x_1) ^ 2
    exact sum_congr rfl fun c _ => by simp only [Fin.sum_univ_six]; /-> c : Fin 3;  x✝ : c ∈ univ  ⊢ (long) -/ ring
  --> ⊢ |(LinearMap.det T)⁻¹| • ∫ (x : Conf), Real.exp (-(ev x) QQ) ∂volume = Zzero * fall (toM M).det
  · rw [dT, d, fall, Real.sqrt_sq (abs_nonneg _), abs_inv, abs_pow, smul_eq_mul, Zzero]; /-> ⊢ (|B.det| ^ 3)⁻¹ * … = (∫ (x : Conf), Real.exp (-(ev x) QQ)) * (1 / (|B.det| ^ 2 * |B.det|)) -/ ring

lemma IW_parts {M} (h : PD M) {k i} (hk : k < 6) (hi : i < 6) (c) :
    ∑ j ∈ range 6, M k j * IW (ps i c * (ps j c * gs M)) = if i = k then IW (gs M) / 2 else 0 := by
  have d1 := h.dec.ps (mem_range.2 hi) c
  --> d1 : Dec (ps i c * gs M)
  have e : dd k c (ps i c * gs M) = cst (if i = k then 1 else 0) * gs M + ∑ j ∈ range 6, cst (-2 * M k j) * (ps i c * (ps j c * gs M)) := by
    rw [dd_mul, dd_gs h hk, dd_ps, mul_sum]; /-> ⊢ (if i = k ∧ k < n ∧ c = c then 1 else 0) * gs M + ∑ i_1 ∈ range 6, ps i c * (cst (-2 * M k i_1) * (ps i_1 c * gs M)) = … -/ simp only [n_eq, hk, and_true, apply_ite cst, map_one, map_zero, mul_left_comm (ps i c) (cst _)]
  have d2 : Dec (dd k c (ps i c * gs M)) := e ▸ (h.dec.cst _).add (Dec.sum fun j hj => ((h.dec.ps hj c).ps (mem_range.2 hi) c).cst _)
  have z : IW (dd k c (ps i c * gs M)) = 0 := by
    generalize ps i c * gs M = f at d1 d2
    --> f : SF;  d1 : Dec f;  d2 : Dec ((dd k c) f)  ⊢ IW ((dd k c) f) = 0
    have := integral_mul_fderiv_eq_neg_fderiv_mul_of_integrable (μ := volume) (f := fun _ : Conf => (1 : ℝ))
      (g := fun x => ev x f) (v := dir k c) (by simp) (by simpa [dd, ev_dv] using d2.int) (by simpa using d1.int) (by simp) (fun x _ => ev_diff f x)
    --> this : ∫ (x : Conf), 1 * (fderiv ℝ (fun x => (ev x) f) x) (dir k c) = -∫ (x : Conf), (fderiv ℝ (fun x => 1) x) (dir k c) * (ev x) f
    rw [d2.IW]; /-> ⊢ ∫ (x : Conf), (ev x) ((dd k c) f) = 0 -/ simpa [dd, ev_dv] using this
  simp only [e, map_add, map_sum, IW_cst, mul_assoc (-2 : ℝ), ← mul_sum] at z
  --> z : (if i = k then 1 else 0) * IW (gs M) + -2 * ∑ i_1 ∈ range 6, M k i_1 * IW (ps i c * (ps i_1 c * gs M)) = 0
  split_ifs at z ⊢ <;> linarith
lemma IW_second {M} (h : PD M) {i j} (hi : i < 6) (hj : j < 6) (c) : IW (ps i c * (ps j c * gs M)) = IW (gs M) / 2 * swept M 6 j i := by
  have : toM M * toM (fun j i => IW (ps i c * (ps j c * gs M))) = (IW (gs M) / 2) • 1 := by
    ext k i; have := IW_parts h k.2 i.2 c
    --> hi : i✝ < 6;  k i : Fin 6
    --> this : ∑ j ∈ range 6, M (↑k) j * IW (ps (↑i) c * (ps j c * gs M)) = if ↑i = ↑k then IW (gs M) / 2 else 0
    --> ⊢ (toM M * toM fun j i => IW (ps i c * (ps j c * gs M))) k i = ((IW (gs M) / 2) • 1) k i
    rw [sum_range] at this; /-> this : ∑ i_1, M ↑k ↑i_1 * IW (ps (↑i) c * (ps (↑i_1) c * gs M)) = if ↑i = ↑k then IW (gs M) / 2 else 0 -/ simpa [Matrix.mul_apply, toM, Matrix.one_apply, Fin.val_inj, eq_comm (a := i)] using this
  have := congrArg (toM (swept M 6) * ·) this
  --> this : toM (swept M 6) * … = toM (swept M 6) * (IW (gs M) / 2) • 1
  simp only [← Matrix.mul_assoc, mul_eq_one_comm.1 h.inv, Matrix.one_mul, Matrix.mul_smul, Matrix.mul_one] at this
  --> this : (toM fun j i => IW (ps i c * (ps j c * gs M))) = (IW (gs M) / 2) • toM (swept M 6)
  exact congrFun (congrFun this ⟨j, hj⟩) ⟨i, hi⟩
lemma IW_kinetic {A B M : Mat} (a : PD A) (b : PD B) (e : M = fun i j => A i j + B i j) : IW (∑ k ∈ range 6, ∑ c, dd k c (gs A) * dd k c (gs B)) =
    6 * IW (gs M) * ∑ i ∈ range 6, (A i i - ∑ j ∈ range 6, (∑ t ∈ range 6, A t i * A t j) * swept M 6 j i) := by
  have h : PD M := e ▸ a.add b.symm b.nonneg
  have one : ∀ k < 6, ∀ c, IW (dd k c (gs A) * dd k c (gs B)) =
      2 * IW (gs M) * ∑ i ∈ range 6, ((if i = k then A k i else 0) - ∑ j ∈ range 6, A k i * A k j * swept M 6 j i) := fun k hk c => by
    --> k : ℕ;  hk : k < 6;  c : Fin 3
    --> ⊢ IW ((dd k c) (gs A) * (dd k c) (gs B)) = 2 * IW (gs M) * ∑ i ∈ range 6, ((if i = k then A k i else 0) - ∑ j ∈ range 6, A k i * A k j * swept M 6 j i)
    rw [dd_gs a hk, dd_gs b hk, sum_mul_sum, map_sum, mul_sum]
    --> ⊢ ∑ x ∈ range 6, IW (∑ j ∈ range 6, cst (-2 * A k x) * (ps x c * gs A) * (cst (-2 * B k j) * (ps j c * gs B))) = ∑ i ∈ range 6, 2 * IW (gs M) * …
    refine sum_lt fun i hi => ?_
    --> i : ℕ;  hi : i < 6  ⊢ IW (∑ j ∈ range 6, cst (-2 * A k i) * (ps i c * gs A) * …) = …
    trans 4 * A k i * ∑ j ∈ range 6, M k j * IW (ps i c * (ps j c * gs M)) - 2 * IW (gs M) * ∑ j ∈ range 6, A k i * A k j * swept M 6 j i
    --> ⊢ … = 4 * A k i * ∑ j ∈ range 6, M k j * IW (ps i c * (ps j c * gs M)) - 2 * IW (gs M) * …
    · rw [map_sum, mul_sum, mul_sum, ← sum_sub_distrib]
      --> ⊢ ∑ x ∈ range 6, IW (cst (-2 * A k i) * (ps i c * gs A) * (cst (-2 * B k x) * (ps x c * gs B))) = ∑ x ∈ range 6, (4 * A k i * (M k x * IW (ps i c * (ps x c * gs M))) - 2 * IW (gs M) * (A k i * A k x * swept M 6 x i))
      refine sum_lt fun j hj => ?_
      --> j : ℕ;  hj : j < 6
      --> ⊢ IW (cst (-2 * A k i) * (ps i c * gs A) * (cst (-2 * B k j) * (ps j c * gs B))) = 4 * A k i * (M k j * IW (ps i c * (ps j c * gs M))) - 2 * IW (gs M) * (A k i * A k j * swept M 6 j i)
      have : cst (-2 * A k i) * (ps i c * gs A) * (cst (-2 * B k j) * (ps j c * gs B)) = cst (-2 * A k i) * (cst (-2 * B k j) * (ps i c * (ps j c * gs M))) := by
        rw [e, ← gs_mul]; /-> ⊢ … = cst (-2 * A k i) * (cst (-2 * B k j) * (ps i c * (ps j c * (gs A * gs B)))) -/ ring
      rw [this, IW_cst, IW_cst, IW_second h hi hj, congrFun₂ e k j]; /-> ⊢ -2 * A k i * (-2 * B k j * (IW (gs M) / 2 * swept M 6 j i)) = 4 * A k i * ((A k j + B k j) * (IW (gs M) / 2 * swept M 6 j i)) - … -/ ring
    --> ⊢ 4 * A k i * ∑ j ∈ range 6, M k j * IW (ps i c * (ps j c * gs M)) - 2 * IW (gs M) * … = 2 * IW (gs M) * ((if i = k then A k i else 0) - ∑ j ∈ range 6, A k i * A k j * swept M 6 j i)
    · rw [IW_parts h hk hi]; /-> ⊢ (4 * A k i * if i = k then IW (gs M) / 2 else 0) - … = … -/ split_ifs <;> ring
  rw [map_sum, sum_lt fun k hk => by rw [map_sum, sum_congr rfl fun c _ => one k hk c, sum_const, card_univ, Fintype.card_fin, nsmul_eq_mul, ← mul_assoc], ← mul_sum, sum_comm]
  --> ⊢ ↑3 * (2 * IW (gs M)) * ∑ y ∈ range 6, ∑ x ∈ range 6, ((if y = x then A x y else 0) - ∑ j ∈ range 6, A x y * A x j * swept M 6 j y) = …
  refine congrArg₂ _ (by push_cast; ring) (sum_lt fun i hi => ?_)
  --> i : ℕ;  hi : i < 6
  --> ⊢ ∑ x ∈ range 6, ((if i = x then A x i else 0) - ∑ j ∈ range 6, A x i * A x j * swept M 6 j i) = A i i - …
  rw [sum_sub_distrib, sum_pick hi, sum_comm]; /-> ⊢ A i i - ∑ y ∈ range 6, ∑ x ∈ range 6, A x i * A x y * swept M 6 y i = … -/ simp only [sum_mul]
lemma IW_force {M} (h : PD M) (i j : Fin 6) :
    IW (VF i j * gs M) = IW (gs M) * gforce (swept M 6 i i - swept M 6 i j - swept M 6 j i + swept M 6 j j) := by
  let w (p : ℕ) : ℝ := (if p = i then 1 else 0) - if p = j then 1 else 0
  have q : ∀ t v, qf (fun p q => t * w p * w q) v = t * (v i - v j) ^ 2 := fun t v => by
    --> t : ℝ;  v : ℕ → ℝ  ⊢ qf (fun p q => t * w p * w q) v = t * (v ↑i - v ↑j) ^ 2
    simp [qf, w, mul_sub, sub_mul, sum_sub_distrib]; /-> ⊢ v ↑i * t * v ↑i - v ↑j * t * v ↑i - (v ↑i * t * v ↑j - v ↑j * t * v ↑j) = t * (v ↑i - v ↑j) ^ 2 -/ ring
  have one : ∀ t : ℝ, 0 ≤ t → IW (gs M * gs fun p q => t * w p * w q) =
      IW (gs M) * fall (1 + t * (swept M 6 i i - swept M 6 i j - swept M 6 j i + swept M 6 j j)) := fun t ht => by
    --> t : ℝ;  ht : 0 ≤ t  ⊢ IW (gs M * gs fun p q => t * w p * w q) = IW (gs M) * fall (1 + t * …)
    have e : toM (fun p q => M p q + t * w p * w q) = toM M * (1 + toM (swept M 6) * Matrix.replicateCol Unit (fun p : Fin 6 => t * w p) * Matrix.replicateRow Unit fun p : Fin 6 => w p) := by
      rw [Matrix.mul_add, Matrix.mul_one, ← Matrix.mul_assoc, ← Matrix.mul_assoc, h.inv, Matrix.one_mul]; ext p q; /-> p q : Fin 6  ⊢ toM (fun p q => M p q + t * w p * w q) p q = (toM M + (Matrix.replicateCol Unit fun p => t * w ↑p) * …) p q -/ simp [toM, Matrix.mul_apply]
    have f : ∀ y, fall ((toM M).det * y) = fall (toM M).det * fall y := fun y => by simp only [fall, Real.sqrt_mul h.det_pos.le]; /-> y : ℝ  ⊢ 1 / ((toM M).det * y * (√(toM M).det * √y)) = 1 / ((toM M).det * √(toM M).det) * (1 / (y * √y)) -/ ring
    rw [gs_mul, IW_gs h, IW_gs (h.add (fun _ _ => by ring) fun v => by rw [q]; positivity), e, Matrix.det_mul, f, mul_assoc, Matrix.det_one_add_mul_comm, Matrix.det_unique (n := Unit)]
    --> ⊢ Zzero * (fall (toM M).det * fall ((1 + (Matrix.replicateRow Unit fun p => w ↑p) * (toM (swept M 6) * Matrix.replicateCol Unit fun p => t * w ↑p)) default default)) = Zzero * (fall (toM M).det * …)
    congr 3
    --> ⊢ … default default = 1 + …
    simp [Matrix.mul_apply, toM, w, Fin.val_inj, mul_sub, sub_mul, sum_sub_distrib]; /-> ⊢ swept M 6 ↑i ↑i * t - swept M 6 ↑j ↑i * t - (swept M 6 ↑i ↑j * t - swept M 6 ↑j ↑j * t) = … -/ ring
  have b : ∀ (r : ℝ) x, ev x (gs fun p q => ell ^ 2 / r ^ 2 * w p * w q) = Real.exp (-(‖x i - x j‖ / r) ^ 2) := fun r x => by
    --> r : ℝ;  x : Conf
    --> ⊢ (ev x) (gs fun p q => ell ^ 2 / r ^ 2 * w p * w q) = Real.exp (-(‖x i - x j‖ / r) ^ 2)
    have := ell_pos.ne'
    --> this : ell ≠ 0
    simp only [ev_gs, q, ev_ps6, div_pow, EuclideanSpace.real_norm_sq_eq, sum_div, PiLp.sub_apply]; congr 2
    --> ⊢ ∑ x_1, ell ^ 2 / r ^ 2 * (ell⁻¹ * (x i).ofLp x_1 - ell⁻¹ * (x j).ofLp x_1) ^ 2 = ∑ i_1, ((x i).ofLp i_1 - (x j).ofLp i_1) ^ 2 / r ^ 2
    exact sum_congr rfl fun c _ => by field_simp
  have : VF i j * gs M = cst 144.86 * (gs M * gs fun p q => gcore * w p * w q) - cst 83.34 * (gs M * gs fun p q => gwell * w p * w q) :=
    sext fun x => by simp only [map_mul, map_sub, ev_cst, gcore, gwell, b, ev_VF, force]; /-> x : Conf  ⊢ (144.86 * Real.exp (-(‖x i - x j‖ / 0.82) ^ 2) - 83.34 * Real.exp (-(‖x i - x j‖ / 1.6) ^ 2)) * (ev x) (gs M) = 144.86 * ((ev x) (gs M) * Real.exp (-(‖x i - x j‖ / 0.82) ^ 2)) - 83.34 * ((ev x) (gs M) * Real.exp (-(‖x i - x j‖ / 1.6) ^ 2)) -/ ring
  rw [this, map_sub, IW_cst, IW_cst, one _ (by unfold gcore; positivity), one _ (by unfold gwell; positivity), gforce]; /-> ⊢ 144.86 * (IW (gs M) * fall (1 + gcore * …)) - 83.34 * (IW (gs M) * fall (1 + gwell * (swept M 6 ↑i ↑i - swept M 6 ↑i ↑j - swept M 6 ↑j ↑i + swept M 6 ↑j ↑j))) = IW (gs M) * (144.86 * fall (1 + gcore * (swept M 6 ↑i ↑i - swept M 6 ↑i ↑j - swept M 6 ↑j ↑i + swept M 6 ↑j ↑j)) - 83.34 * fall (1 + gwell * (swept M 6 ↑i ↑i - swept M 6 ↑i ↑j - swept M 6 ↑j ↑i + swept M 6 ↑j ↑j))) -/ ring

/-! ## The energy of the trial function -/

def HH (f g : SF) : SF := cst (41.47 / 2) * ∑ i, ∑ c, dF i c f * dF i c g + cst (-ceiling) * (f * g) +
  ∑ i, ∑ j ∈ Iio i, (cst (1 - majorana) * (VF i j * (f * g)) + cst majorana * (VF i j * (f * actF (Equiv.swap i j) g)))
lemma dF_mul (i c f g) : dF i c (f * g) = dF i c f * g + f * dF i c g := dv_mul _ _ _
lemma HH_bil : Bil fun f g => IW (HH f g) := by
  have d : ∀ i c r f g, dF i c (cst r * f + g) = cst r * dF i c f + dF i c g := by intros; /-> i✝ : Fin NN;  c✝ : Fin 3;  r✝ : ℝ;  f✝ g✝ : SF  ⊢ dF i✝ c✝ (cst r✝ * f✝ + g✝) = cst r✝ * dF i✝ c✝ f✝ + dF i✝ c✝ g✝ -/ simp [dF, dv_mul, dv_cst]
  constructor <;> intro r f g h <;> rw [smul_cst, ← IW_cst, ← map_add] <;> congr 1 <;>
    simp only [HH, d, map_add, map_mul, actF_cst, mul_add, add_mul, sum_add_distrib, mul_assoc, mul_left_comm _ (cst r), ← mul_sum] <;> ring
lemma actF_HH (π f g) : actF π (HH f g) = HH (actF π f) (actF π g) := by
  simp only [HH, map_add, map_mul, actF_cst, map_sum, actF_dF, actF_VF, actF_mul, Equiv.mul_swap_eq_swap_mul]
  rw [Equiv.sum_comp π fun i => ∑ c, dF i c (actF π f) * dF i c (actF π g)]; congr 1
  --> ⊢ ∑ x, ∑ x_1 < x, (cst (1 - majorana) * (VF (π x) (π x_1) * ((actF π) f * (actF π) g)) + cst majorana * (VF (π x) (π x_1) * ((actF π) f * (actF (Equiv.swap (π x) (π x_1) * π)) g))) = ∑ x, ∑ x_1 < x, (cst (1 - majorana) * (VF x x_1 * ((actF π) f * (actF π) g)) + cst majorana * (VF x x_1 * ((actF π) f * (actF (Equiv.swap x x_1 * π)) g)))
  have : ∀ T : Fin NN → Fin NN → SF, (∀ i j, T i j = T j i) → ∑ i, ∑ j ∈ Iio i, T (π i) (π j) = ∑ i, ∑ j ∈ Iio i, T i j := fun T h => sext fun x => by
    --> T : Fin NN → Fin NN → SF;  h : ∀ (i j : Fin NN), T i j = T j i;  x : Conf
    --> ⊢ (ev x) (∑ i, ∑ j < i, T (π i) (π j)) = (ev x) (∑ i, ∑ j < i, T i j)
    have a := sum_offdiag (fun i j => ev x (T i j)) (fun i j => by rw [h]) Fin.val
    --> a : (∑ i, ∑ j, if ↑i = ↑j then 0 else (ev x) (T i j)) = 2 * ∑ i, ∑ j, if ↑j < ↑i then (ev x) (T i j) else 0
    have b := sum_offdiag (fun i j => ev x (T (π i) (π j))) (fun i j => by rw [h]) Fin.val
    --> b : (∑ i, ∑ j, if ↑i = ↑j then 0 else (ev x) (T (π i) (π j))) = 2 * ∑ i, ∑ j, if ↑j < ↑i then (ev x) (T (π i) (π j)) else 0
    have c : ∑ i, ∑ j, (if i.1 = j.1 then 0 else ev x (T (π i) (π j))) = ∑ i, ∑ j, if i.1 = j.1 then 0 else ev x (T i j) :=
      Fintype.sum_equiv π _ _ fun i => Fintype.sum_equiv π _ _ fun j => by simp [Fin.val_inj]
    rw [a, b] at c
    --> c : (2 * ∑ i, ∑ j, if ↑j < ↑i then (ev x) (T (π i) (π j)) else 0) = 2 * ∑ i, ∑ j, if ↑j < ↑i then (ev x) (T i j) else 0
    simpa only [map_sum, Fin.val_fin_lt, ← sum_filter, filter_gt_eq_Iio] using mul_left_cancel₀ two_ne_zero c
  exact this (fun i j => cst (1 - majorana) * (VF i j * (actF π f * actF π g)) + cst majorana * (VF i j * (actF π f * actF (Equiv.swap i j * π) g)))
    fun i j => by rw [VF_comm, Equiv.swap_comm]
lemma actF_QQ (π) : actF π QQ = QQ := sext fun x => by rw [ev_actF, ev_QQ, ev_QQ]; /-> ⊢ ∑ i, ell⁻¹ ^ 2 * ‖(x ∘ ⇑π) i‖ ^ 2 = ∑ i, ell⁻¹ ^ 2 * ‖x i‖ ^ 2 -/ exact Equiv.sum_comp π fun i => ell⁻¹ ^ 2 * ‖x i‖ ^ 2
lemma Dec.actF {f} (h : Dec f) (π) : Dec (actF π f) := by
  obtain ⟨C, a, a0, h⟩ := h
  --> C a : ℝ;  a0 : a > 0;  h : ∀ (x : Conf), |(ev x) f| ≤ C * Real.exp (-a * (ev x) QQ)
  exact ⟨C, a, a0, fun x => by simpa only [← ev_actF, actF_QQ] using h (x ∘ π)⟩
lemma Dec.IW_actF {f} (h : Dec f) (π) : _root_.IW (_root_.actF π f) = _root_.IW f := by
  rw [h.IW, (h.actF π).IW]; simp only [ev_actF]
  --> ⊢ ∫ (x : Conf), (ev (x ∘ ⇑π)) f = ∫ (x : Conf), (ev x) f
  exact ((volume_measurePreserving_piCongrLeft (fun _ : Fin NN => Space) π).symm).integral_comp' fun x => ev x f
def Nice (f : SF) : Prop := Dec f ∧ ∀ i c, Dec (dF i c f)
lemma dF_dd (i c f) : dF i c f = cst ell⁻¹ * dd i c f := sext fun x => by
  --> ⊢ (ev x) (dF i c f) = (ev x) (cst ell⁻¹ * (dd (↑i) c) f)
  rw [map_mul, dd_dF (n_eq ▸ i.2), ev_cst, inv_mul_cancel_left₀ ell_pos.ne']
lemma PD.nice {M} (h : PD M) : Nice (gs M) :=
  ⟨h.dec, fun i c => by rw [dF_dd, dd_gs h i.2]; /-> ⊢ Dec (cst ell⁻¹ * ∑ j ∈ range 6, cst (-2 * M (↑i) j) * (ps j c * gs M)) -/ exact (Dec.sum fun j hj => (h.dec.ps hj c).cst _).cst _⟩
lemma Nice.sum {α} {S : Finset α} {f : α → SF} (a : α → ℝ) (h : ∀ i ∈ S, Nice (f i)) : Nice (∑ i ∈ S, a i • f i) := by
  simp only [Nice, smul_cst, dF, map_sum, dv_mul, dv_cst, zero_mul, zero_add]
  --> ⊢ Dec (∑ x ∈ S, cst (a x) * f x) ∧ ∀ (i : Fin NN) (c : Fin 3), Dec (∑ x ∈ S, cst (a x) * (dv (Pi.single i (EuclideanSpace.single c 1))) (f x))
  exact ⟨Dec.sum fun p hp => (h p hp).1.cst _, fun i c => Dec.sum fun p hp => ((h p hp).2 i c).cst _⟩
lemma Nice.HH {f g} (a : Nice f) (b : Nice g) : Dec (HH f g) := by
  have v : ∀ i j x, |ev x (VF i j)| ≤ 145 := fun i j x => by
    --> i j : Fin NN;  x : Conf  ⊢ |(ev x) (VF i j)| ≤ 145
    have e : ∀ t : ℝ, 0 < Real.exp (-t ^ 2) ∧ Real.exp (-t ^ 2) ≤ 1 := fun t => ⟨Real.exp_pos _, Real.exp_le_one_iff.2 (by nlinarith)⟩
    have p := e (‖x i - x j‖ / 0.82); have q := e (‖x i - x j‖ / 1.6)
    --> p : 0 < Real.exp (-(‖x i - x j‖ / 0.82) ^ 2) ∧ Real.exp (-(‖x i - x j‖ / 0.82) ^ 2) ≤ 1
    --> q : 0 < Real.exp (-(‖x i - x j‖ / 1.6) ^ 2) ∧ Real.exp (-(‖x i - x j‖ / 1.6) ^ 2) ≤ 1
    rw [ev_VF, force, abs_le]; /-> ⊢ -145 ≤ 144.86 * Real.exp (-(‖x i - x j‖ / 0.82) ^ 2) - 83.34 * Real.exp (-(‖x i - x j‖ / 1.6) ^ 2) ∧ 144.86 * Real.exp (-(‖x i - x j‖ / 0.82) ^ 2) - 83.34 * Real.exp (-(‖x i - x j‖ / 1.6) ^ 2) ≤ 145 -/ constructor <;> linarith [p.1, p.2, q.1, q.2]
  exact (((Dec.sum fun i _ => Dec.sum fun c _ => (a.2 i c).mul (b.2 i c)).cst _).add ((a.1.mul b.1).cst _)).add
    (Dec.sum fun i _ => Dec.sum fun j _ => (((a.1.mul b.1).bdd _ (v i j)).cst _).add (((a.1.mul (b.1.actF _)).bdd _ (v i j)).cst _))

/-- A cutoff far away changes the energy as little as we like. -/
theorem not_claim {f} (nf : Nice f) (odd : ∀ i j : Fin NN, i ≠ j → Alike i j → actF (Equiv.swap i j) f = -f) (neg : IW (HH f f) < 0) : ¬Claim ceiling := by
  intro cl
  --> cl : Claim ceiling  ⊢ False
  obtain ⟨χ, sm, cs, one, far⟩ : ∃ χ : ℝ → ℝ, ContDiff ℝ (⊤ : ℕ∞) χ ∧ HasCompactSupport χ ∧ χ 0 = 1 ∧ ∀ y, 2 ≤ y → χ y = 0 :=
    let b : ContDiffBump (0 : ℝ) := ⟨1, 2, one_pos, one_lt_two⟩
    ⟨b, b.contDiff, b.hasCompactSupport, b.one_of_mem_closedBall (by simp [b]), fun y hy => b.zero_of_le_dist (by simpa [b] using hy.trans (le_abs_self y))⟩
  have c0 := sm.continuous; have c1 := sm.continuous_deriv (by simp)
  --> c0 : Continuous χ;  c1 : Continuous (deriv χ)
  have key : ∀ {h : ℝ → ℝ} {F}, Continuous h → HasCompactSupport h → Dec F →
      (∀ t, Integrable fun x => h (t * ev x QQ) * ev x F) ∧ Continuous fun t => ∫ x, h (t * ev x QQ) * ev x F := fun {h F} hc hs hF => by
    --> h : ℝ → ℝ;  F : SF;  hc : Continuous h;  hs : HasCompactSupport h;  hF : Dec F
    --> ⊢ (∀ (t : ℝ), Integrable (fun x => h (t * (ev x) QQ) * (ev x) F) volume) ∧ Continuous fun t => ∫ (x : Conf), h (t * (ev x) QQ) * (ev x) F
    obtain ⟨B, hB⟩ := hc.bounded_above_of_compact_support hs
    --> B : ℝ;  hB : ∀ (x : ℝ), ‖h x‖ ≤ B
    exact ⟨fun t => hF.int.bdd_mul (c := B) (Continuous.aestronglyMeasurable (by fun_prop)) (ae_of_all _ fun x => hB _),
      continuous_of_dominated (bound := fun x => B * ‖ev x F‖) (fun t => Continuous.aestronglyMeasurable (by fun_prop))
        (fun t => ae_of_all _ fun x => by rw [norm_mul]; gcongr; exact hB _) (hF.int.norm.const_mul B) (ae_of_all _ fun x => by fun_prop)⟩
  have dq : ∀ i c, Dec (dF i c QQ * f) := fun i c => by
    --> i : Fin NN;  c : Fin 3  ⊢ Dec (dF i c QQ * f)
    have : dF i c QQ * f = cst (2 * ell⁻¹) * (ps i c * f) := by
      simp [dF_dd, QQ, sq, dd_mul, dd_ps, n_eq, show i.1 < 6 from i.2, ite_and, sum_add_distrib, map_ofNat]; /-> ⊢ cst ell⁻¹ * (ps (↑i) c + ps (↑i) c) * f = 2 * cst ell⁻¹ * (ps (↑i) c * f) -/ ring
    exact this ▸ (nf.1.ps (mem_range.2 i.2) c).cst _
  obtain ⟨i1, k1⟩ := key (c0.mul c0) cs.mul_left (nf.HH nf)
  --> i1 : ∀ (t : ℝ), Integrable (fun x => (χ * χ) (t * (ev x) QQ) * (ev x) (HH f f)) volume
  --> k1 : Continuous fun t => ∫ (x : Conf), (χ * χ) (t * (ev x) QQ) * (ev x) (HH f f)
  obtain ⟨i2, k2⟩ := key (c0.mul c1) cs.mul_right (Dec.sum (S := univ) fun i _ => Dec.sum (S := univ) fun c _ => (dq i c).mul (nf.2 i c))
  --> i2 : ∀ (t : ℝ), Integrable (fun x => (χ * deriv χ) (t * (ev x) QQ) * (ev x) (∑ i, ∑ i_1, dF i i_1 QQ * f * dF i i_1 f)) volume
  --> k2 : Continuous fun t => ∫ (x : Conf), (χ * deriv χ) (t * (ev x) QQ) * (ev x) (∑ i, ∑ i_1, dF i i_1 QQ * f * dF i i_1 f)
  obtain ⟨i3, k3⟩ := key (c1.mul c1) cs.deriv.mul_right (Dec.sum (S := univ) fun i _ => Dec.sum (S := univ) fun c _ => (dq i c).mul (dq i c))
  --> i3 : ∀ (t : ℝ), Integrable (fun x => (deriv χ * deriv χ) (t * (ev x) QQ) * (ev x) (∑ i, ∑ i_1, dF i i_1 QQ * f * (dF i i_1 QQ * f))) volume
  --> k3 : Continuous fun t => ∫ (x : Conf), (deriv χ * deriv χ) (t * (ev x) QQ) * (ev x) (∑ i, ∑ i_1, dF i i_1 QQ * f * (dF i i_1 QQ * f))
  have k := (k1.add ((by fun_prop : Continuous fun t : ℝ => 41.47 * t).mul k2)).add ((by fun_prop : Continuous fun t : ℝ => 41.47 / 2 * t ^ 2).mul k3)
  --> k : Continuous (((fun t => ∫ (x : Conf), (χ * χ) (t * (ev x) QQ) * (ev x) (HH f f)) + (fun t => 41.47 * t) * fun t => ∫ (x : Conf), (χ * deriv χ) (t * (ev x) QQ) * (ev x) (∑ i, ∑ i_1, dF i i_1 QQ * f * dF i i_1 f)) + (fun t => 41.47 / 2 * t ^ 2) * fun t => ∫ (x : Conf), (deriv χ * deriv χ) (t * (ev x) QQ) * (ev x) (∑ i, ∑ i_1, dF i i_1 QQ * f * (dF i i_1 QQ * f)))
  obtain ⟨t, t0, ht⟩ := ((k.tendsto 0).eventually_lt_const (u := 0) (by simpa [one, (nf.HH nf).IW] using neg)).exists_gt
  --> t : ℝ;  t0 : 0 < t
  --> ht : (((fun t => ∫ (x : Conf), (χ * χ) (t * (ev x) QQ) * (ev x) (HH f f)) + (fun t => 41.47 * t) * fun t => ∫ (x : Conf), (χ * deriv χ) (t * (ev x) QQ) * (ev x) (∑ i, ∑ i_1, dF i i_1 QQ * f * dF i i_1 f)) + (fun t => 41.47 / 2 * t ^ 2) * fun t => ∫ (x : Conf), (deriv χ * deriv χ) (t * (ev x) QQ) * (ev x) (∑ i, ∑ i_1, dF i i_1 QQ * f * (dF i i_1 QQ * f))) t < 0
  obtain ⟨X, hX⟩ : ∃ X : SF, ∀ x, ev x X = χ (t * ev x QQ) := ⟨smk _ (sm.comp ((contDiff_const (c := t)).mul (ev_smooth QQ))), fun _ => rfl⟩
  have aX : ∀ π, actF π X = X := fun π => sext fun x => by rw [ev_actF, hX, hX, ← ev_actF, actF_QQ]
  have dX : ∀ i c x, ev x (dF i c X) = deriv χ (t * ev x QQ) * t * ev x (dF i c QQ) := fun i c x => by
    --> i : Fin NN;  c : Fin 3;  x : Conf
    --> ⊢ (ev x) (dF i c X) = deriv χ (t * (ev x) QQ) * t * (ev x) (dF i c QQ)
    have := ((sm.differentiable (by simp) _).hasDerivAt.comp_hasFDerivAt x ((ev_diff QQ x).hasFDerivAt.const_mul t)).fderiv
    --> this : fderiv ℝ (χ ∘ fun y => t * (ev y) QQ) x = deriv χ (t * (ev x) QQ) • t • fderiv ℝ (fun x => (ev x) QQ) x
    simp only [Function.comp_def] at this; /-> this : fderiv ℝ (fun x => χ (t * (ev x) QQ)) x = deriv χ (t * (ev x) QQ) • t • fderiv ℝ (fun x => (ev x) QQ) x -/ simp [dF, ev_dv, hX, this, mul_assoc]
  have cX : HasCompactSupport fun x => ev x (X * f) := by
    have e0 := ell_pos
    --> e0 : 0 < ell
    refine HasCompactSupport.intro (isCompact_closedBall 0 √(2 / t / ell⁻¹ ^ 2)) fun x hx => ?_
    --> x : Conf;  hx : x ∉ Metric.closedBall 0 √(2 / t / ell⁻¹ ^ 2)  ⊢ (ev x) (X * f) = 0
    rw [map_mul, hX, far, zero_mul]; contrapose! hx
    --> hx : t * (ev x) QQ < 2  ⊢ x ∈ Metric.closedBall 0 √(2 / t / ell⁻¹ ^ 2)
    rw [mem_closedBall_zero_iff, pi_norm_le_iff_of_nonneg (by positivity)]
    --> ⊢ ∀ (i : Fin NN), ‖x i‖ ≤ √(2 / t / ell⁻¹ ^ 2)
    refine fun i => Real.le_sqrt_of_sq_le ((le_div_iff₀' (by positivity)).2 (le_trans ?_ ((le_div_iff₀' t0).2 hx.le)))
    --> i : Fin NN  ⊢ ell⁻¹ ^ 2 * ‖x i‖ ^ 2 ≤ (ev x) QQ
    rw [ev_QQ]; /-> ⊢ ell⁻¹ ^ 2 * ‖x i‖ ^ 2 ≤ ∑ i, ell⁻¹ ^ 2 * ‖x i‖ ^ 2 -/ exact single_le_sum (f := fun i => ell⁻¹ ^ 2 * ‖x i‖ ^ 2) (fun _ _ => by positivity) (mem_univ i)
  have le := cl _ (ev_smooth (X * f)) cX fun i j ne al x => by rw [← ev_actF, map_mul, aX, odd i j ne al]; /-> i j : Fin (neutrons + protons);  ne : i ≠ j;  al : Alike ↑i ↑j;  x : Fin (neutrons + protons) → Space  ⊢ (ev x) (X * -f) = -(ev x) (X * f) -/ simp
  --> le : ceiling * ∫ (x : Fin (neutrons + protons) → Space), (ev x) (X * f) ^ 2 ≤ ∫ (x : Fin (neutrons + protons) → Space), kinetic (fun x => 1 / 41.47) (fun x => (ev x) (X * f)) x + ∑ i, ∑ j < i, force ‖x i - x j‖ * (ev x) (X * f) * ((1 - majorana) * (ev x) (X * f) + majorana * (ev (x ∘ ⇑(Equiv.swap i j))) (X * f))
  have i4 : Integrable fun x => ev x (X * f) ^ 2 := by
    simp only [sq]; /-> ⊢ Integrable (fun x => (ev x) (X * f) * (ev x) (X * f)) volume -/ exact ((ev_cont _).mul (ev_cont _)).integrable_of_hasCompactSupport cX.mul_left
  have j2 := (i2 t).const_mul (41.47 * t); have j3 := (i3 t).const_mul (41.47 / 2 * t ^ 2)
  --> j2 : Integrable (fun x => 41.47 * t * ((χ * deriv χ) (t * (ev x) QQ) * (ev x) (∑ i, ∑ i_1, dF i i_1 QQ * f * dF i i_1 f))) volume
  --> j3 : Integrable (fun x => 41.47 / 2 * t ^ 2 * ((deriv χ * deriv χ) (t * (ev x) QQ) * (ev x) (∑ i, ∑ i_1, dF i i_1 QQ * f * (dF i i_1 QQ * f)))) volume
  have tot := integral_add (((i1 t).add j2).add j3) (i4.const_mul ceiling)
  rw [integral_add' ((i1 t).add j2) j3, integral_add' (i1 t) j2] at tot
  simp only [integral_const_mul] at tot
  refine absurd (le.trans_eq (Eq.trans (integral_congr_ae (ae_of_all _ fun x => ?_)) tot)) (not_le.2 (add_lt_of_neg_left _ ht))
  --> x : Fin (neutrons + protons) → Space  ⊢ (long)
  have den : ∀ g : SF, kinetic (fun _ => 1 / 41.47) (fun x => ev x g) x + ∑ i, ∑ j ∈ Iio i, force ‖x i - x j‖ * ev x g *
      ((1 - majorana) * ev x g + majorana * ev (x ∘ Equiv.swap i j) g) = ev x (HH g g) + ceiling * ev x g ^ 2 := fun g => by
    --> g : SF
    --> ⊢ kinetic (fun x => 1 / 41.47) (fun x => (ev x) g) x + ∑ i, ∑ j < i, force ‖x i - x j‖ * (ev x) g * ((1 - majorana) * (ev x) g + majorana * (ev (x ∘ ⇑(Equiv.swap i j))) g) = (ev x) (HH g g) + ceiling * (ev x) g ^ 2
    simp only [kinetic, HH, map_add, map_mul, map_sum, ev_cst, mul_sum, dF, ev_dv, ev_VF, ev_actF]
    rw [show ∀ a b : ℝ, a + -ceiling * (ev x g * ev x g) + b + ceiling * ev x g ^ 2 = a + b from fun _ _ => by ring]
    refine congrArg₂ _ (sum_congr rfl fun i _ => sum_congr rfl fun j _ => ?_) (sum_congr rfl fun i _ => sum_congr rfl fun j _ => ?_) <;> ring
  --> den : ∀ (g : SF), kinetic (fun x => 1 / 41.47) (fun x => (ev x) g) x + ∑ i, ∑ j < i, force ‖x i - x j‖ * (ev x) g * ((1 - majorana) * (ev x) g + majorana * (ev (x ∘ ⇑(Equiv.swap i j))) g) = (ev x) (HH g g) + ceiling * (ev x) g ^ 2
  --> ⊢ (long)
  refine (den _).trans (congrArg (· + _) ?_)
  --> ⊢ (ev x) (HH (X * f) (X * f)) = (((fun x => (χ * χ) (t * (ev x) QQ) * (ev x) (HH f f)) + fun x => 41.47 * t * ((χ * deriv χ) (t * (ev x) QQ) * (ev x) (∑ i, ∑ i_1, dF i i_1 QQ * f * dF i i_1 f))) + fun x => 41.47 / 2 * t ^ 2 * ((deriv χ * deriv χ) (t * (ev x) QQ) * (ev x) (∑ i, ∑ i_1, dF i i_1 QQ * f * (dF i i_1 QQ * f)))) x
  have p : HH (X * f) (X * f) = X * X * (HH f f - cst (41.47 / 2) * ∑ i, ∑ c, dF i c f * dF i c f) + cst (41.47 / 2) * ∑ i, ∑ c, dF i c (X * f) * dF i c (X * f) := by
    have : ∀ a b v w : SF, a * (v * (X * f * (X * f))) + b * (v * (X * f * (X * w))) = X * X * (a * (v * (f * f)) + b * (v * (f * w))) := by intros; /-> ⊢ a✝ * (v✝ * (X * f * (X * f))) + b✝ * (v✝ * (X * f * (X * w✝))) = X * X * (a✝ * (v✝ * (f * f)) + b✝ * (v✝ * (f * w✝))) -/ ring
    simp only [HH, map_mul, aX, this, ← mul_sum]; ring
  have s : ∀ (a q u b w : ℝ), (a * q * u + b * w) * (a * q * u + b * w) = b * b * (w * w) + 2 * a * b * (q * u * w) + a * a * (q * u * (q * u)) := by intros; /-> ⊢ (a✝ * q✝ * u✝ + b✝ * w✝) * (a✝ * q✝ * u✝ + b✝ * w✝) = b✝ * b✝ * (w✝ * w✝) + 2 * a✝ * b✝ * (q✝ * u✝ * w✝) + a✝ * a✝ * (q✝ * u✝ * (q✝ * u✝)) -/ ring
  simp only [Pi.add_apply, Pi.mul_apply, map_add, map_sub, map_mul, map_sum, ev_cst, dF_mul, dX, hX, s, p, sum_add_distrib, ← mul_sum]
  ring

lemma gmat_pd (G : Shared) {k} (hk : k < ngauss) : PD (gmat k) :=
  ⟨fun i j => by rw [gmat, gmat, max_comm, min_comm], 0.000000000001, by norm_num, fun v => by
    --> ⊢ 1e-12 * ∑ i ∈ range 6, v i ^ 2 ≤ qf (gmat k) v
    have := G.widths k hk v
    simp only [mul_sub, sub_mul, sum_sub_distrib, sub_nonneg, mul_ite, ite_mul, mul_zero, zero_mul] at this
    --> this : (∑ x ∈ range 6, ∑ x_1 ∈ range 6, if x = x_1 then v x * 1e-12 * v x_1 else 0) ≤ ∑ x ∈ range 6, ∑ x_1 ∈ range 6, v x * gmat k x x_1 * v x_1
    exact le_of_eq_of_le (by rw [mul_sum]; exact sum_lt fun i hi => by rw [sum_pick hi]; ring) this⟩
lemma gs_move (G : Shared) {s M} (hs : s < nperm) (h : PD M) : (PD fun i j => M (prm (pinv s) i) (prm (pinv s) j)) ∧
    act (PP G s) (gs M) = gs fun i j => M (prm (pinv s) i) (prm (pinv s) j) := by
  have i : ∀ i, prm (pinv s) ((PP G s).p i) = i := fun i => by
    --> i : ℕ  ⊢ prm (pinv s) ((PP G s).p i) = i
    have := (PP G s).p.symm_apply_apply i
    --> this : (Equiv.symm (PP G s).p) ((PP G s).p i) = i
    rw [PP, dif_pos hs] at this ⊢; /-> this : (Equiv.symm { p := { toFun := prm s, invFun := prm (pinv s), left_inv := ⋯, right_inv := ⋯ }, fix := ⋯ }.p) ({ p := { toFun := prm s, invFun := prm (pinv s), left_inv := ⋯, right_inv := ⋯ }, fix := ⋯ }.p i) = i  ⊢ prm (pinv s) ({ p := { toFun := prm s, invFun := prm (pinv s), left_inv := ⋯, right_inv := ⋯ }, fix := ⋯ }.p i) = i -/ exact this
  have l : ∀ i, i ∈ range 6 ↔ (PP G s).p i ∈ range 6 := fun i => by simp [Prm.lt _ n_six]
  have q : ∀ v, qf M (fun i => v ((PP G s).p i)) = qf (fun i j => M (prm (pinv s) i) (prm (pinv s) j)) v := fun v =>
    sum_equiv _ l fun a _ => sum_equiv _ l fun b _ => by simp only [i]
  obtain ⟨a, a0, ha⟩ := h.pos
  --> a : ℝ;  a0 : a > 0;  ha : ∀ (v : ℕ → ℝ), a * ∑ i ∈ range 6, v i ^ 2 ≤ qf M v
  refine ⟨⟨fun _ _ => h.symm _ _, a, a0, fun v => ?_⟩, sext fun x => ?_⟩
  --> v : ℕ → ℝ  ⊢ a * ∑ i ∈ range 6, v i ^ 2 ≤ qf (fun i j => M (prm (pinv s) i) (prm (pinv s) j)) v
  · rw [← q, ← sum_equiv _ l (g := fun i => v i ^ 2) fun _ _ => rfl]; /-> ⊢ a * ∑ i ∈ range 6, v ((PP G s).p i) ^ 2 ≤ qf M fun i => v ((PP G s).p i) -/ exact ha _
  --> x : Conf
  --> ⊢ (ev x) ((act (PP G s)) (gs M)) = (ev x) (gs fun i j => M (prm (pinv s) i) (prm (pinv s) j))
  · rw [ev_act]; simp only [ev_gs, ← q]; /-> ⊢ Real.exp (-∑ c, qf M fun i => (ev (x ∘ ⇑(PP G s).fin)) (ps i c)) = Real.exp (-∑ x_1, qf M fun i => (ev x) (ps ((PP G s).p i) x_1)) -/ simp only [← ev_act, act_ps]
lemma gterm_eq (k l s) (M : Mat) (e : M = fun i j => gmat k i j + gmat l (prm (pinv s) i) (prm (pinv s) j)) :
    gterm k l s = fall (∏ k ∈ range 6, swept M k k k) * (gweight k l s * (gmass * ∑ i ∈ range 6, (gmat k i i - ∑ j ∈ range 6, gsquare k i j * swept M 6 j i) - ceiling)
      + ∑ i ∈ range 6, ∑ j ∈ range i, ((1 - share) * gweight k l s + share * gweight k l (pmul (gswap i j) s)) *
        gforce (swept M 6 i i - swept M 6 i j - swept M 6 j i + swept M 6 j j)) := by
  delta gterm
  extract_lets m0 p0 m1 p1 m2 p2 m3 p3 m4 p4 m5 p5 m6
  --> m0 : ℕ → ℕ → ℝ;  p0 : ℝ;  m1 : ℕ → ℕ → ℝ;  p1 : ℝ;  m2 : ℕ → ℕ → ℝ;  p2 : ℝ;  m3 : ℕ → ℕ → ℝ;  p3 : ℝ
  --> m4 : ℕ → ℕ → ℝ;  p4 : ℝ;  m5 : ℕ → ℕ → ℝ;  p5 : ℝ;  m6 : ℕ → ℕ → ℝ  ⊢ (long)
  have e0 : swept M 0 = m0 := e
  have e1 : swept M 1 = m1 := by rw [swept, e0]; /-> ⊢ sweep 0 m0 = m1 -/ rfl
  have e2 : swept M 2 = m2 := by rw [swept, e1]; /-> ⊢ sweep 1 m1 = m2 -/ rfl
  have e3 : swept M 3 = m3 := by rw [swept, e2]; /-> ⊢ sweep 2 m2 = m3 -/ rfl
  have e4 : swept M 4 = m4 := by rw [swept, e3]; /-> ⊢ sweep 3 m3 = m4 -/ rfl
  have e5 : swept M 5 = m5 := by rw [swept, e4]; /-> ⊢ sweep 4 m4 = m5 -/ rfl
  have e6 : swept M 6 = m6 := by rw [swept, e5]; /-> ⊢ sweep 5 m5 = m6 -/ rfl
  simp only [prod_range_succ, prod_range_zero, one_mul, e0, e1, e2, e3, e4, e5, e6]
lemma gswap_act (G : Shared) (i j : Fin NN) (f) : actF (Equiv.swap i j) f = act (PP G (gswap i j)) f := by
  obtain ⟨a, b⟩ := G.swaps i i.2 j j.2
  --> a : gswap ↑i ↑j < nperm;  b : ∀ t < n, prm (gswap ↑i ↑j) t = swapn (↑i) (↑j) t
  rw [show PP G (gswap i j) = swp i j (n_eq ▸ i.2) (n_eq ▸ j.2) from act_congr fun t ht => by
    --> t : ℕ;  ht : t < n  ⊢ (PP G (gswap ↑i ↑j)).p t = (swp ↑i ↑j ⋯ ⋯).p t
    rw [PP_apply G a, b t ht]; exact (Equiv.swap_apply_def _ _ _).symm, act_eq, swp_fin]
lemma gterm_sum (G : Shared) {k l} (hk : k < ngauss) (hl : l < ngauss) :
    ∑ s ∈ range nperm, gweight k l s * IW (HH (gs (gmat k)) (act (PP G s) (gs (gmat l)))) = Zzero * ∑ s ∈ range nperm, gterm k l s := by
  have hm : share = majorana := by unfold Numerics.share majorana; norm_num
  have a := gmat_pd G hk
  --> a : PD (gmat k)
  have ex : ∀ (i j : Fin NN) f g, ∑ s ∈ range nperm, gweight k l s * IW (VF i j * (f * actF (Equiv.swap i j) (act (PP G s) g))) =
      ∑ s ∈ range nperm, gweight k l (pmul (gswap i j) s) * IW (VF i j * (f * act (PP G s) g)) := fun i j f g => by
    --> i j : Fin NN;  f g : SF
    --> ⊢ ∑ s ∈ range nperm, gweight k l s * IW (VF i j * (f * (actF (Equiv.swap i j)) ((act (PP G s)) g))) = ∑ s ∈ range nperm, gweight k l (pmul (gswap ↑i ↑j) s) * IW (VF i j * (f * (act (PP G s)) g))
    have p := (G.swaps i i.2 j j.2).1
    --> p : gswap ↑i ↑j < nperm
    rw [← sum_pmul G p]
    --> ⊢ ∑ t ∈ range nperm, gweight k l (pmul (gswap ↑i ↑j) t) * IW (VF i j * (f * (actF (Equiv.swap i j)) ((act (PP G (pmul (gswap ↑i ↑j) t))) g))) = …
    exact sum_lt fun s hs => by rw [← PP_mul G p hs, ← gswap_act, actF_mul, Equiv.swap_mul_self, actF_one]
  have re : ∀ f g, ∑ s ∈ range nperm, gweight k l s * IW (HH f (act (PP G s) g)) = ∑ s ∈ range nperm,
      (gweight k l s * (gmass / 6 * IW (∑ i ∈ range 6, ∑ c, dd i c f * dd i c (act (PP G s) g)) - ceiling * IW (f * act (PP G s) g)) +
      ∑ i : Fin NN, ∑ j ∈ Iio i, ((1 - share) * gweight k l s + share * gweight k l (pmul (gswap i j) s)) * IW (VF i j * (f * act (PP G s) g))) := fun f g => by
    --> f g : SF
    --> ⊢ ∑ s ∈ range nperm, gweight k l s * IW (HH f ((act (PP G s)) g)) = ∑ s ∈ range nperm, (gweight k l s * (gmass / 6 * IW (∑ i ∈ range 6, ∑ c, (dd i c) f * (dd i c) ((act (PP G s)) g)) - ceiling * IW (f * (act (PP G s)) g)) + ∑ i, ∑ j < i, ((1 - share) * gweight k l s + share * gweight k l (pmul (gswap ↑i ↑j) s)) * IW (VF i j * (f * (act (PP G s)) g)))
    simp only [HH, map_add IW _ (Finset.sum _ _), mul_add (gweight _ _ _)]; rw [sum_add_distrib, sum_add_distrib]; congr 1
    --> ⊢ ∑ x ∈ range nperm, gweight k l x * IW (cst (41.47 / 2) * ∑ i, ∑ c, dF i c f * dF i c ((act (PP G x)) g) + cst (-ceiling) * (f * (act (PP G x)) g)) = ∑ x ∈ range nperm, gweight k l x * (gmass / 6 * IW (∑ i ∈ range 6, ∑ c, (dd i c) f * (dd i c) ((act (PP G x)) g)) - ceiling * IW (f * (act (PP G x)) g))
    · refine sum_lt fun s _ => ?_
      --> s : ℕ;  x✝ : s < nperm
      --> ⊢ gweight k l s * IW (cst (41.47 / 2) * ∑ i, ∑ c, dF i c f * dF i c ((act (PP G s)) g) + cst (-ceiling) * (f * (act (PP G s)) g)) = gweight k l s * (gmass / 6 * IW (∑ i ∈ range 6, ∑ c, (dd i c) f * (dd i c) ((act (PP G s)) g)) - ceiling * IW (f * (act (PP G s)) g))
      simp only [dF_dd, mul_mul_mul_comm (cst _), ← mul_sum, ← map_mul cst, map_add, IW_cst, sum_range, gmass]
      --> ⊢ gweight k l s * (41.47 / 2 * (ell⁻¹ * ell⁻¹ * IW (∑ i, ∑ i_1, (dd (↑i) i_1) f * (dd (↑i) i_1) ((act (PP G s)) g))) + -ceiling * IW (f * (act (PP G s)) g)) = gweight k l s * (3 * 41.47 / ell ^ 2 / 6 * IW (∑ i, ∑ c, (dd (↑i) c) f * (dd (↑i) c) ((act (PP G s)) g)) - ceiling * IW (f * (act (PP G s)) g))
      change _ * (_ * (_ * IW (∑ i : Fin 6, _)) + _) = _
      ring
    --> ⊢ ∑ x ∈ range nperm, gweight k l x * IW (∑ i, ∑ j < i, (cst (1 - majorana) * (VF i j * (f * (act (PP G x)) g)) + cst majorana * (VF i j * (f * (actF (Equiv.swap i j)) ((act (PP G x)) g))))) = ∑ x ∈ range nperm, ∑ i, ∑ j < i, ((1 - share) * gweight k l x + share * gweight k l (pmul (gswap ↑i ↑j) x)) * IW (VF i j * (f * (act (PP G x)) g))
    · simp only [map_sum, mul_sum]; rw [sum_comm, sum_comm (s := range nperm)]
      --> ⊢ ∑ y, ∑ x ∈ range nperm, ∑ i < y, gweight k l x * IW (cst (1 - majorana) * (VF y i * (f * (act (PP G x)) g)) + cst majorana * (VF y i * (f * (actF (Equiv.swap y i)) ((act (PP G x)) g)))) = ∑ y, ∑ x ∈ range nperm, ∑ j < y, ((1 - share) * gweight k l x + share * gweight k l (pmul (gswap ↑y ↑j) x)) * IW (VF y j * (f * (act (PP G x)) g))
      refine sum_congr rfl fun i _ => ?_
      --> i : Fin NN;  x✝ : i ∈ univ
      --> ⊢ ∑ x ∈ range nperm, ∑ i_1 < i, gweight k l x * IW (cst (1 - majorana) * (VF i i_1 * (f * (act (PP G x)) g)) + cst majorana * (VF i i_1 * (f * (actF (Equiv.swap i i_1)) ((act (PP G x)) g)))) = ∑ x ∈ range nperm, ∑ j < i, ((1 - share) * gweight k l x + share * gweight k l (pmul (gswap ↑i ↑j) x)) * IW (VF i j * (f * (act (PP G x)) g))
      rw [sum_comm, sum_comm (s := range nperm)]
      --> ⊢ ∑ y < i, ∑ x ∈ range nperm, gweight k l x * IW (cst (1 - majorana) * (VF i y * (f * (act (PP G x)) g)) + cst majorana * (VF i y * (f * (actF (Equiv.swap i y)) ((act (PP G x)) g)))) = ∑ y < i, ∑ x ∈ range nperm, ((1 - share) * gweight k l x + share * gweight k l (pmul (gswap ↑i ↑y) x)) * IW (VF i y * (f * (act (PP G x)) g))
      refine sum_congr rfl fun j _ => ?_
      --> j : Fin NN;  x✝ : j ∈ Iio i
      --> ⊢ ∑ x ∈ range nperm, gweight k l x * IW (cst (1 - majorana) * (VF i j * (f * (act (PP G x)) g)) + cst majorana * (VF i j * (f * (actF (Equiv.swap i j)) ((act (PP G x)) g)))) = ∑ x ∈ range nperm, ((1 - share) * gweight k l x + share * gweight k l (pmul (gswap ↑i ↑j) x)) * IW (VF i j * (f * (act (PP G x)) g))
      simp only [map_add, IW_cst, mul_add, add_mul, sum_add_distrib, mul_left_comm (gweight _ _ _), mul_assoc, ← mul_sum, ex, hm]
  rw [re, mul_sum]
  --> ⊢ ∑ s ∈ range nperm, (gweight k l s * (gmass / 6 * IW (∑ i ∈ range 6, ∑ c, (dd i c) (gs (gmat k)) * (dd i c) ((act (PP G s)) (gs (gmat l)))) - ceiling * IW (gs (gmat k) * (act (PP G s)) (gs (gmat l)))) + ∑ i, ∑ j < i, ((1 - share) * gweight k l s + share * gweight k l (pmul (gswap ↑i ↑j) s)) * IW (VF i j * (gs (gmat k) * (act (PP G s)) (gs (gmat l))))) = ∑ i ∈ range nperm, Zzero * gterm k l i
  refine sum_lt fun s hs => ?_
  --> s : ℕ;  hs : s < nperm  ⊢ … + … = Zzero * gterm k l s
  obtain ⟨b, e⟩ := gs_move G hs (gmat_pd G hl)
  --> b : PD fun i j => gmat l (prm (pinv s) i) (prm (pinv s) j)
  --> e : (act (PP G s)) (gs (gmat l)) = gs fun i j => gmat l (prm (pinv s) i) (prm (pinv s) j)
  obtain ⟨M, hM⟩ : ∃ M : Mat, M = fun i j => gmat k i j + gmat l (prm (pinv s) i) (prm (pinv s) j) := ⟨_, rfl⟩
  have h : PD M := hM ▸ a.add b.symm b.nonneg
  have tri : ∀ T : ℕ → ℕ → ℝ, ∑ i ∈ range 6, ∑ j ∈ range i, T i j = ∑ i : Fin NN, ∑ j ∈ Iio i, T i j := fun T => by
    --> T : ℕ → ℕ → ℝ  ⊢ ∑ i ∈ range 6, ∑ j ∈ range i, T i j = ∑ i, ∑ j < i, T ↑i ↑j
    rw [sum_range]; /-> ⊢ ∑ i, ∑ j ∈ range ↑i, T (↑i) j = ∑ i, ∑ j < i, T ↑i ↑j -/ exact sum_congr rfl fun (i : Fin NN) _ => by rw [← Nat.Iio_eq_range, ← Fin.map_valEmbedding_Iio, sum_map]; /-> i : Fin NN;  x✝ : i ∈ univ  ⊢ ∑ x < i, T (↑i) (Fin.valEmbedding x) = ∑ j < i, T ↑i ↑j -/ rfl
  rw [e, IW_kinetic a b hM, gs_mul, ← hM, gterm_eq k l s M hM, ← h.det, ← mul_assoc Zzero, ← IW_gs h, tri]
  simp only [IW_force h, gsquare, mul_left_comm _ (IW (gs M)), ← mul_sum]; ring

theorem upper_bound (G : Shared) : ¬Claim ceiling := by
  have nice : ∀ k < ngauss, ∀ g < nperm, Nice (act (PP G g) (gs (gmat k))) := fun k hk g hg =>
    let h := gs_move G hg (gmat_pd G hk); h.2 ▸ h.1.nice
  refine not_claim (f := ∑ p ∈ range ngauss ×ˢ range nperm, gcoef p.1 p.2 • act (PP G p.2) (gs (gmat p.1)))
    (Nice.sum _ fun p hp => by simp only [mem_product, mem_range] at hp; exact nice _ hp.1 _ hp.2) (fun i j ne al => ?_) ?_
  --> i j : Fin NN;  ne : i ≠ j;  al : Alike ↑i ↑j
  --> ⊢ (actF (Equiv.swap i j)) (∑ p ∈ range ngauss ×ˢ range nperm, gcoef p.1 p.2 • (act (PP G p.2)) (gs (gmat p.1))) = -∑ p ∈ range ngauss ×ˢ range nperm, gcoef p.1 p.2 • (act (PP G p.2)) (gs (gmat p.1))
  · have p := (G.swaps i i.2 j j.2).1
    --> p : gswap ↑i ↑j < nperm
    have o : ∀ g < nperm, ∀ a < gdim, gvec (pmul (gswap i j) g) a = -gvec g a := by
      have e : nneu = neutrons := rfl
      have := Fin.val_ne_of_ne ne
      --> this : ↑i ≠ ↑j
      obtain ⟨a1, a2⟩ := al
      --> a1 : ↑i < neutrons ↔ ↑j < neutrons;  a2 : ↑i % 2 = ↑j % 2
      rcases G.odd i i.2 j j.2 with h | h | h | h | h <;> first | exact h | omega
    simp only [sum_product, map_sum, ← sum_neg_distrib]
    --> ⊢ ∑ x ∈ range ngauss, ∑ x_1 ∈ range nperm, (actF (Equiv.swap i j)) (gcoef x x_1 • (act (PP G x_1)) (gs (gmat x))) = ∑ x ∈ range ngauss, ∑ x_1 ∈ range nperm, -(gcoef x x_1 • (act (PP G x_1)) (gs (gmat x)))
    refine sum_lt fun k _ => ?_
    --> k : ℕ;  x✝ : k < ngauss
    --> ⊢ ∑ x ∈ range nperm, (actF (Equiv.swap i j)) (gcoef k x • (act (PP G x)) (gs (gmat k))) = ∑ x ∈ range nperm, -(gcoef k x • (act (PP G x)) (gs (gmat k)))
    conv_rhs => rw [← sum_pmul G p]
    --> ⊢ … = ∑ t ∈ range nperm, -(gcoef k (pmul (gswap ↑i ↑j) t) • (act (PP G (pmul (gswap ↑i ↑j) t))) (gs (gmat k)))
    refine sum_lt fun g hg => ?_
    --> g : ℕ;  hg : g < nperm
    --> ⊢ (actF (Equiv.swap i j)) (gcoef k g • (act (PP G g)) (gs (gmat k))) = -(gcoef k (pmul (gswap ↑i ↑j) g) • (act (PP G (pmul (gswap ↑i ↑j) g))) (gs (gmat k)))
    have : gcoef k (pmul (gswap i j) g) = -gcoef k g := by
      rw [gcoef, gcoef, ← sum_neg_distrib]; /-> ⊢ ∑ a ∈ range gdim, gco k a * gvec (pmul (gswap ↑i ↑j) g) a = ∑ x ∈ range gdim, -(gco k x * gvec g x) -/ exact sum_lt fun a ha => by rw [o g hg a ha, mul_neg]
    simp only [this, smul_cst, gswap_act G, map_mul, act_cst, PP_mul G p hg, map_neg, neg_mul, neg_neg]
  --> ⊢ IW (HH (∑ p ∈ range ngauss ×ˢ range nperm, gcoef p.1 p.2 • (act (PP G p.2)) (gs (gmat p.1))) (∑ p ∈ range ngauss ×ˢ range nperm, gcoef p.1 p.2 • (act (PP G p.2)) (gs (gmat p.1)))) < 0
  · refine lt_of_eq_of_lt ?_ (mul_neg_of_pos_of_neg Zzero_pos G.negative)
    --> ⊢ … = Zzero * ∑ k ∈ range ngauss, ∑ l ∈ range ngauss, ∑ s ∈ range nperm, gterm k l s
    rw [HH_bil.sum, mul_sum]; simp only [sum_product]
    --> ⊢ ∑ x ∈ range ngauss, ∑ x_1 ∈ range nperm, ∑ x_2 ∈ range ngauss, ∑ x_3 ∈ range nperm, gcoef x x_1 * gcoef x_2 x_3 * IW (HH ((act (PP G x_1)) (gs (gmat x))) ((act (PP G x_3)) (gs (gmat x_2)))) = ∑ i ∈ range ngauss, Zzero * ∑ l ∈ range ngauss, ∑ s ∈ range nperm, gterm i l s
    refine sum_lt fun k hk => ?_
    --> k : ℕ;  hk : k < ngauss
    --> ⊢ ∑ x ∈ range nperm, ∑ x_1 ∈ range ngauss, ∑ x_2 ∈ range nperm, gcoef k x * gcoef x_1 x_2 * IW (HH ((act (PP G x)) (gs (gmat k))) ((act (PP G x_2)) (gs (gmat x_1)))) = Zzero * ∑ l ∈ range ngauss, ∑ s ∈ range nperm, gterm k l s
    rw [sum_comm, mul_sum]
    --> ⊢ ∑ y ∈ range ngauss, ∑ x ∈ range nperm, ∑ x_1 ∈ range nperm, gcoef k x * gcoef y x_1 * IW (HH ((act (PP G x)) (gs (gmat k))) ((act (PP G x_1)) (gs (gmat y)))) = ∑ i ∈ range ngauss, Zzero * ∑ s ∈ range nperm, gterm k i s
    refine sum_lt fun l hl => ?_
    --> l : ℕ;  hl : l < ngauss
    --> ⊢ ∑ x ∈ range nperm, ∑ x_1 ∈ range nperm, gcoef k x * gcoef l x_1 * IW (HH ((act (PP G x)) (gs (gmat k))) ((act (PP G x_1)) (gs (gmat l)))) = Zzero * ∑ s ∈ range nperm, gterm k l s
    have w : ∀ s, gweight k l s = ∑ g ∈ range nperm, gcoef k g * gcoef l (pmul g s) := fun s => by
      --> s : ℕ  ⊢ gweight k l s = ∑ g ∈ range nperm, gcoef k g * gcoef l (pmul g s)
      simp only [gcoef, sum_mul_sum]; simp only [gweight, ghalf, gcorr, mul_sum, sum_mul]; rw [sum_rot3]
      --> ⊢ ∑ c ∈ range nperm, ∑ a ∈ range gdim, ∑ b ∈ range gdim, gco k a * (gvec c a * gvec (pmul c s) b * gco l b) = ∑ g ∈ range nperm, ∑ i ∈ range gdim, ∑ j ∈ range gdim, gco k i * gvec g i * (gco l j * gvec (pmul g s) j)
      exact sum_lt fun g _ => sum_lt fun a _ => sum_lt fun b _ => by ring
    rw [← gterm_sum G hk hl]; simp only [w, sum_mul]
    --> ⊢ … = ∑ x ∈ range nperm, ∑ i ∈ range nperm, gcoef k i * gcoef l (pmul i x) * IW (HH (gs (gmat k)) ((act (PP G x)) (gs (gmat l))))
    conv_rhs => rw [sum_comm]
    --> ⊢ … = ∑ y ∈ range nperm, ∑ x ∈ range nperm, gcoef k y * gcoef l (pmul y x) * …
    refine sum_lt fun g hg => ?_
    --> g : ℕ;  hg : g < nperm
    --> ⊢ ∑ x ∈ range nperm, gcoef k g * gcoef l x * IW (HH ((act (PP G g)) (gs (gmat k))) ((act (PP G x)) (gs (gmat l)))) = ∑ x ∈ range nperm, gcoef k g * gcoef l (pmul g x) * …
    rw [← sum_pmul G hg]
    --> ⊢ ∑ t ∈ range nperm, gcoef k g * gcoef l (pmul g t) * IW (HH ((act (PP G g)) (gs (gmat k))) ((act (PP G (pmul g t))) (gs (gmat l)))) = …
    refine sum_lt fun s hs => ?_
    --> s : ℕ;  hs : s < nperm
    --> ⊢ gcoef k g * gcoef l (pmul g s) * IW (HH ((act (PP G g)) (gs (gmat k))) ((act (PP G (pmul g s))) (gs (gmat l)))) = gcoef k g * gcoef l (pmul g s) * IW (HH (gs (gmat k)) ((act (PP G s)) (gs (gmat l))))
    rw [← PP_mul G hg hs, act_eq (PP G g), act_eq (PP G g), ← actF_HH, ((gmat_pd G hk).nice.HH (nice l hl s hs)).IW_actF]

@[reducible] def cert0 : Cert := ⟨Numerics.dim_0, Numerics.nfam_0, Numerics.nblk_0, Numerics.npair_0, Numerics.nl_0, Numerics.ndelta_0, Numerics.ncopy_0, Numerics.rep_0, Numerics.gram_0, Numerics.copyv_0, Numerics.copyw_0, Numerics.copyg_0, Numerics.proj_0, Numerics.bsize_0, Numerics.bstart_0, Numerics.num_0, Numerics.X_0, Numerics.ate_0, Numerics.atv_0, Numerics.atg_0, Numerics.oat_0, Numerics.osize_0, Numerics.oimg_0, Numerics.ocols_0, Numerics.cblk_0, Numerics.cix_0, Numerics.cal_0, Numerics.cfun_0, Numerics.bmu_0, Numerics.forb_0, Numerics.fsize_0, Numerics.kap_0, Numerics.norb_0, Numerics.ncoset_0, Numerics.cosets_0, Numerics.cosetpos_0, Numerics.uterm_0, Numerics.usum_0, Numerics.U_0, Numerics.pf_0, Numerics.pu_0, Numerics.pv_0, Numerics.pj_0, Numerics.pstart_0, Numerics.tile_0, Numerics.P_0, Numerics.lU_0, Numerics.lsw_0, Numerics.lat_0, Numerics.lT_0, Numerics.lP_0, Numerics.lc_0, Numerics.lk_0, Numerics.nq_0, Numerics.qa_0, Numerics.qb_0, Numerics.qk_0, Numerics.qm_0, Numerics.qv_0, Numerics.xed_0, Numerics.xvd_0, Numerics.xg_0, Numerics.delta_0, Numerics.xm_0, Numerics.xhit_0, Numerics.error_0, Numerics.arows_0, Numerics.rawe_0, Numerics.rawv_0, Numerics.ag_0, Numerics.rawk_0, Numerics.amat_0, Numerics.live_0, Numerics.nside_0, Numerics.acnt_0, Numerics.part_0, Numerics.ac_0, Numerics.aup_0, Numerics.adn_0, Numerics.av_0, Numerics.aoff_0, Numerics.an_0, Numerics.arow_0, Numerics.aterm_0, Numerics.asc_0, Numerics.akey_0, Numerics.aord_0, Numerics.am_0, Numerics.ast_0, Numerics.ait_0, Numerics.ase_0, Numerics.asv_0, Numerics.asg_0, Numerics.amiss_0, Numerics.ain_0, Numerics.amove_0, Numerics.akkey_0, Numerics.akn_0, Numerics.akord_0, Numerics.akm_0, Numerics.akst_0, Numerics.akit_0, Numerics.ace_0, Numerics.acv_0, Numerics.acg_0, Numerics.abad_0, Numerics.arot_0, Numerics.aout_0, Numerics.brows_0, Numerics.bsign_0, Numerics.bcnt_0, Numerics.bmat_0, Numerics.slope_0, Numerics.bc_0, Numerics.bup_0, Numerics.bdn_0, Numerics.bv_0, Numerics.bg_0, Numerics.boff_0, Numerics.bn_0, Numerics.brow_0, Numerics.bterm_0, Numerics.bsc_0, Numerics.bkey_0, Numerics.bord_0, Numerics.bm_0, Numerics.bst_0, Numerics.bit_0, Numerics.bse_0, Numerics.bsv_0, Numerics.bsg_0, Numerics.bmiss_0, Numerics.bin_0, Numerics.bmove_0, Numerics.bkkey_0, Numerics.bkn_0, Numerics.bkord_0, Numerics.bkm_0, Numerics.bkst_0, Numerics.bkit_0, Numerics.bce_0, Numerics.bcv_0, Numerics.bcg_0, Numerics.bbad_0, Numerics.brot_0, Numerics.bout_0, Numerics.nfix_0, Numerics.fixer_0, Numerics.cbad_0, Numerics.crot_0, Numerics.left_0⟩

-- Left out here: 8 repetitive declarations (cert1, cert2, cert3, …, cert8).
theorem unpack (t0 : Facts) : Shared ∧ cert0.OK ∧ cert1.OK ∧ cert2.OK ∧ cert3.OK ∧ cert4.OK ∧ cert5.OK ∧ cert6.OK ∧ cert7.OK ∧ cert8.OK ∧ True := by
  unfold Facts at t0
  have h0 := And.left t0; have t1 := And.right t0
  have h1 := And.left t1; have t2 := And.right t1
  have h2 := And.left t2; have t3 := And.right t2
  have h3 := And.left t3; have t4 := And.right t3
  have h4 := And.left t4; have t5 := And.right t4
  have h5 := And.left t5; have t6 := And.right t5
  … (259 more lines like those above)
  have h265 := And.left t265; have t266 := And.right t265
  exact ⟨⟨h0, h1, h2, h3, h256, h257, h258, h259, h260, h261, h262, h263, h264, h265⟩,
    ⟨Numerics.copyg_0.eq_1, Numerics.proj_0.eq_1, Numerics.X_0.eq_1, Numerics.uterm_0.eq_1, Numerics.usum_0.eq_1, Numerics.tile_0.eq_1, Numerics.P_0.eq_1, Numerics.lT_0.eq_1, Numerics.lP_0.eq_1, Numerics.lc_0.eq_1, Numerics.lk_0.eq_1, Numerics.nq_0.eq_1, Numerics.qa_0.eq_1, Numerics.qb_0.eq_1, Numerics.qk_0.eq_1, Numerics.qm_0.eq_1, Numerics.qv_0.eq_1, Numerics.xm_0.eq_1, Numerics.xhit_0.eq_1, Numerics.error_0.eq_1, Numerics.arows_0.eq_1, Numerics.rawe_0.eq_1, Numerics.rawv_0.eq_1, Numerics.ag_0.eq_1, Numerics.rawk_0.eq_1, Numerics.amat_0.eq_1, Numerics.live_0.eq_1, Numerics.nside_0.eq_1, Numerics.acnt_0.eq_1, Numerics.part_0.eq_1, Numerics.ac_0.eq_1, Numerics.aup_0.eq_1, Numerics.adn_0.eq_1, Numerics.av_0.eq_1, Numerics.an_0.eq_1, Numerics.asc_0.eq_1, Numerics.ait_0.eq_1, Numerics.amiss_0.eq_1, Numerics.ain_0.eq_1, Numerics.akn_0.eq_1, Numerics.akit_0.eq_1, Numerics.abad_0.eq_1, Numerics.arot_0.eq_1, Numerics.aout_0.eq_1, Numerics.brows_0.eq_1, Numerics.bsign_0.eq_1, Numerics.bcnt_0.eq_1, Numerics.bmat_0.eq_1, Numerics.slope_0.eq_1, Numerics.bc_0.eq_1, Numerics.bup_0.eq_1, Numerics.bdn_0.eq_1, Numerics.bv_0.eq_1, Numerics.bg_0.eq_1, Numerics.bn_0.eq_1, Numerics.bsc_0.eq_1, Numerics.bit_0.eq_1, Numerics.bmiss_0.eq_1, Numerics.bin_0.eq_1, Numerics.bkn_0.eq_1, Numerics.bkit_0.eq_1, Numerics.bbad_0.eq_1, Numerics.brot_0.eq_1, Numerics.bout_0.eq_1, Numerics.cbad_0.eq_1, Numerics.crot_0.eq_1, Numerics.left_0.eq_1, h4, h5, h6, h7, h8, h9, h10, h11, h12, h13, h14, h15, h16, h17, h18, h19, h20, h21, h22, h23, h24, h25, h26, h27, h28, h29, h30, h31⟩,
    ⟨Numerics.copyg_1.eq_1, Numerics.proj_1.eq_1, Numerics.X_1.eq_1, Numerics.uterm_1.eq_1, Numerics.usum_1.eq_1, Numerics.tile_1.eq_1, Numerics.P_1.eq_1, Numerics.lT_1.eq_1, Numerics.lP_1.eq_1, Numerics.lc_1.eq_1, Numerics.lk_1.eq_1, Numerics.nq_1.eq_1, Numerics.qa_1.eq_1, Numerics.qb_1.eq_1, Numerics.qk_1.eq_1, Numerics.qm_1.eq_1, Numerics.qv_1.eq_1, Numerics.xm_1.eq_1, Numerics.xhit_1.eq_1, Numerics.error_1.eq_1, Numerics.arows_1.eq_1, Numerics.rawe_1.eq_1, Numerics.rawv_1.eq_1, Numerics.ag_1.eq_1, Numerics.rawk_1.eq_1, Numerics.amat_1.eq_1, Numerics.live_1.eq_1, Numerics.nside_1.eq_1, Numerics.acnt_1.eq_1, Numerics.part_1.eq_1, Numerics.ac_1.eq_1, Numerics.aup_1.eq_1, Numerics.adn_1.eq_1, Numerics.av_1.eq_1, Numerics.an_1.eq_1, Numerics.asc_1.eq_1, Numerics.ait_1.eq_1, Numerics.amiss_1.eq_1, Numerics.ain_1.eq_1, Numerics.akn_1.eq_1, Numerics.akit_1.eq_1, Numerics.abad_1.eq_1, Numerics.arot_1.eq_1, Numerics.aout_1.eq_1, Numerics.brows_1.eq_1, Numerics.bsign_1.eq_1, Numerics.bcnt_1.eq_1, Numerics.bmat_1.eq_1, Numerics.slope_1.eq_1, Numerics.bc_1.eq_1, Numerics.bup_1.eq_1, Numerics.bdn_1.eq_1, Numerics.bv_1.eq_1, Numerics.bg_1.eq_1, Numerics.bn_1.eq_1, Numerics.bsc_1.eq_1, Numerics.bit_1.eq_1, Numerics.bmiss_1.eq_1, Numerics.bin_1.eq_1, Numerics.bkn_1.eq_1, Numerics.bkit_1.eq_1, Numerics.bbad_1.eq_1, Numerics.brot_1.eq_1, Numerics.bout_1.eq_1, Numerics.cbad_1.eq_1, Numerics.crot_1.eq_1, Numerics.left_1.eq_1, h32, h33, h34, h35, h36, h37, h38, h39, h40, h41, h42, h43, h44, h45, h46, h47, h48, h49, h50, h51, h52, h53, h54, h55, h56, h57, h58, h59⟩,
    ⟨Numerics.copyg_2.eq_1, Numerics.proj_2.eq_1, Numerics.X_2.eq_1, Numerics.uterm_2.eq_1, Numerics.usum_2.eq_1, Numerics.tile_2.eq_1, Numerics.P_2.eq_1, Numerics.lT_2.eq_1, Numerics.lP_2.eq_1, Numerics.lc_2.eq_1, Numerics.lk_2.eq_1, Numerics.nq_2.eq_1, Numerics.qa_2.eq_1, Numerics.qb_2.eq_1, Numerics.qk_2.eq_1, Numerics.qm_2.eq_1, Numerics.qv_2.eq_1, Numerics.xm_2.eq_1, Numerics.xhit_2.eq_1, Numerics.error_2.eq_1, Numerics.arows_2.eq_1, Numerics.rawe_2.eq_1, Numerics.rawv_2.eq_1, Numerics.ag_2.eq_1, Numerics.rawk_2.eq_1, Numerics.amat_2.eq_1, Numerics.live_2.eq_1, Numerics.nside_2.eq_1, Numerics.acnt_2.eq_1, Numerics.part_2.eq_1, Numerics.ac_2.eq_1, Numerics.aup_2.eq_1, Numerics.adn_2.eq_1, Numerics.av_2.eq_1, Numerics.an_2.eq_1, Numerics.asc_2.eq_1, Numerics.ait_2.eq_1, Numerics.amiss_2.eq_1, Numerics.ain_2.eq_1, Numerics.akn_2.eq_1, Numerics.akit_2.eq_1, Numerics.abad_2.eq_1, Numerics.arot_2.eq_1, Numerics.aout_2.eq_1, Numerics.brows_2.eq_1, Numerics.bsign_2.eq_1, Numerics.bcnt_2.eq_1, Numerics.bmat_2.eq_1, Numerics.slope_2.eq_1, Numerics.bc_2.eq_1, Numerics.bup_2.eq_1, Numerics.bdn_2.eq_1, Numerics.bv_2.eq_1, Numerics.bg_2.eq_1, Numerics.bn_2.eq_1, Numerics.bsc_2.eq_1, Numerics.bit_2.eq_1, Numerics.bmiss_2.eq_1, Numerics.bin_2.eq_1, Numerics.bkn_2.eq_1, Numerics.bkit_2.eq_1, Numerics.bbad_2.eq_1, Numerics.brot_2.eq_1, Numerics.bout_2.eq_1, Numerics.cbad_2.eq_1, Numerics.crot_2.eq_1, Numerics.left_2.eq_1, h60, h61, h62, h63, h64, h65, h66, h67, h68, h69, h70, h71, h72, h73, h74, h75, h76, h77, h78, h79, h80, h81, h82, h83, h84, h85, h86, h87⟩,
    ⟨Numerics.copyg_3.eq_1, Numerics.proj_3.eq_1, Numerics.X_3.eq_1, Numerics.uterm_3.eq_1, Numerics.usum_3.eq_1, Numerics.tile_3.eq_1, Numerics.P_3.eq_1, Numerics.lT_3.eq_1, Numerics.lP_3.eq_1, Numerics.lc_3.eq_1, Numerics.lk_3.eq_1, Numerics.nq_3.eq_1, Numerics.qa_3.eq_1, Numerics.qb_3.eq_1, Numerics.qk_3.eq_1, Numerics.qm_3.eq_1, Numerics.qv_3.eq_1, Numerics.xm_3.eq_1, Numerics.xhit_3.eq_1, Numerics.error_3.eq_1, Numerics.arows_3.eq_1, Numerics.rawe_3.eq_1, Numerics.rawv_3.eq_1, Numerics.ag_3.eq_1, Numerics.rawk_3.eq_1, Numerics.amat_3.eq_1, Numerics.live_3.eq_1, Numerics.nside_3.eq_1, Numerics.acnt_3.eq_1, Numerics.part_3.eq_1, Numerics.ac_3.eq_1, Numerics.aup_3.eq_1, Numerics.adn_3.eq_1, Numerics.av_3.eq_1, Numerics.an_3.eq_1, Numerics.asc_3.eq_1, Numerics.ait_3.eq_1, Numerics.amiss_3.eq_1, Numerics.ain_3.eq_1, Numerics.akn_3.eq_1, Numerics.akit_3.eq_1, Numerics.abad_3.eq_1, Numerics.arot_3.eq_1, Numerics.aout_3.eq_1, Numerics.brows_3.eq_1, Numerics.bsign_3.eq_1, Numerics.bcnt_3.eq_1, Numerics.bmat_3.eq_1, Numerics.slope_3.eq_1, Numerics.bc_3.eq_1, Numerics.bup_3.eq_1, Numerics.bdn_3.eq_1, Numerics.bv_3.eq_1, Numerics.bg_3.eq_1, Numerics.bn_3.eq_1, Numerics.bsc_3.eq_1, Numerics.bit_3.eq_1, Numerics.bmiss_3.eq_1, Numerics.bin_3.eq_1, Numerics.bkn_3.eq_1, Numerics.bkit_3.eq_1, Numerics.bbad_3.eq_1, Numerics.brot_3.eq_1, Numerics.bout_3.eq_1, Numerics.cbad_3.eq_1, Numerics.crot_3.eq_1, Numerics.left_3.eq_1, h88, h89, h90, h91, h92, h93, h94, h95, h96, h97, h98, h99, h100, h101, h102, h103, h104, h105, h106, h107, h108, h109, h110, h111, h112, h113, h114, h115⟩,
    ⟨Numerics.copyg_4.eq_1, Numerics.proj_4.eq_1, Numerics.X_4.eq_1, Numerics.uterm_4.eq_1, Numerics.usum_4.eq_1, Numerics.tile_4.eq_1, Numerics.P_4.eq_1, Numerics.lT_4.eq_1, Numerics.lP_4.eq_1, Numerics.lc_4.eq_1, Numerics.lk_4.eq_1, Numerics.nq_4.eq_1, Numerics.qa_4.eq_1, Numerics.qb_4.eq_1, Numerics.qk_4.eq_1, Numerics.qm_4.eq_1, Numerics.qv_4.eq_1, Numerics.xm_4.eq_1, Numerics.xhit_4.eq_1, Numerics.error_4.eq_1, Numerics.arows_4.eq_1, Numerics.rawe_4.eq_1, Numerics.rawv_4.eq_1, Numerics.ag_4.eq_1, Numerics.rawk_4.eq_1, Numerics.amat_4.eq_1, Numerics.live_4.eq_1, Numerics.nside_4.eq_1, Numerics.acnt_4.eq_1, Numerics.part_4.eq_1, Numerics.ac_4.eq_1, Numerics.aup_4.eq_1, Numerics.adn_4.eq_1, Numerics.av_4.eq_1, Numerics.an_4.eq_1, Numerics.asc_4.eq_1, Numerics.ait_4.eq_1, Numerics.amiss_4.eq_1, Numerics.ain_4.eq_1, Numerics.akn_4.eq_1, Numerics.akit_4.eq_1, Numerics.abad_4.eq_1, Numerics.arot_4.eq_1, Numerics.aout_4.eq_1, Numerics.brows_4.eq_1, Numerics.bsign_4.eq_1, Numerics.bcnt_4.eq_1, Numerics.bmat_4.eq_1, Numerics.slope_4.eq_1, Numerics.bc_4.eq_1, Numerics.bup_4.eq_1, Numerics.bdn_4.eq_1, Numerics.bv_4.eq_1, Numerics.bg_4.eq_1, Numerics.bn_4.eq_1, Numerics.bsc_4.eq_1, Numerics.bit_4.eq_1, Numerics.bmiss_4.eq_1, Numerics.bin_4.eq_1, Numerics.bkn_4.eq_1, Numerics.bkit_4.eq_1, Numerics.bbad_4.eq_1, Numerics.brot_4.eq_1, Numerics.bout_4.eq_1, Numerics.cbad_4.eq_1, Numerics.crot_4.eq_1, Numerics.left_4.eq_1, h116, h117, h118, h119, h120, h121, h122, h123, h124, h125, h126, h127, h128, h129, h130, h131, h132, h133, h134, h135, h136, h137, h138, h139, h140, h141, h142, h143⟩,
    ⟨Numerics.copyg_5.eq_1, Numerics.proj_5.eq_1, Numerics.X_5.eq_1, Numerics.uterm_5.eq_1, Numerics.usum_5.eq_1, Numerics.tile_5.eq_1, Numerics.P_5.eq_1, Numerics.lT_5.eq_1, Numerics.lP_5.eq_1, Numerics.lc_5.eq_1, Numerics.lk_5.eq_1, Numerics.nq_5.eq_1, Numerics.qa_5.eq_1, Numerics.qb_5.eq_1, Numerics.qk_5.eq_1, Numerics.qm_5.eq_1, Numerics.qv_5.eq_1, Numerics.xm_5.eq_1, Numerics.xhit_5.eq_1, Numerics.error_5.eq_1, Numerics.arows_5.eq_1, Numerics.rawe_5.eq_1, Numerics.rawv_5.eq_1, Numerics.ag_5.eq_1, Numerics.rawk_5.eq_1, Numerics.amat_5.eq_1, Numerics.live_5.eq_1, Numerics.nside_5.eq_1, Numerics.acnt_5.eq_1, Numerics.part_5.eq_1, Numerics.ac_5.eq_1, Numerics.aup_5.eq_1, Numerics.adn_5.eq_1, Numerics.av_5.eq_1, Numerics.an_5.eq_1, Numerics.asc_5.eq_1, Numerics.ait_5.eq_1, Numerics.amiss_5.eq_1, Numerics.ain_5.eq_1, Numerics.akn_5.eq_1, Numerics.akit_5.eq_1, Numerics.abad_5.eq_1, Numerics.arot_5.eq_1, Numerics.aout_5.eq_1, Numerics.brows_5.eq_1, Numerics.bsign_5.eq_1, Numerics.bcnt_5.eq_1, Numerics.bmat_5.eq_1, Numerics.slope_5.eq_1, Numerics.bc_5.eq_1, Numerics.bup_5.eq_1, Numerics.bdn_5.eq_1, Numerics.bv_5.eq_1, Numerics.bg_5.eq_1, Numerics.bn_5.eq_1, Numerics.bsc_5.eq_1, Numerics.bit_5.eq_1, Numerics.bmiss_5.eq_1, Numerics.bin_5.eq_1, Numerics.bkn_5.eq_1, Numerics.bkit_5.eq_1, Numerics.bbad_5.eq_1, Numerics.brot_5.eq_1, Numerics.bout_5.eq_1, Numerics.cbad_5.eq_1, Numerics.crot_5.eq_1, Numerics.left_5.eq_1, h144, h145, h146, h147, h148, h149, h150, h151, h152, h153, h154, h155, h156, h157, h158, h159, h160, h161, h162, h163, h164, h165, h166, h167, h168, h169, h170, h171⟩,
    ⟨Numerics.copyg_6.eq_1, Numerics.proj_6.eq_1, Numerics.X_6.eq_1, Numerics.uterm_6.eq_1, Numerics.usum_6.eq_1, Numerics.tile_6.eq_1, Numerics.P_6.eq_1, Numerics.lT_6.eq_1, Numerics.lP_6.eq_1, Numerics.lc_6.eq_1, Numerics.lk_6.eq_1, Numerics.nq_6.eq_1, Numerics.qa_6.eq_1, Numerics.qb_6.eq_1, Numerics.qk_6.eq_1, Numerics.qm_6.eq_1, Numerics.qv_6.eq_1, Numerics.xm_6.eq_1, Numerics.xhit_6.eq_1, Numerics.error_6.eq_1, Numerics.arows_6.eq_1, Numerics.rawe_6.eq_1, Numerics.rawv_6.eq_1, Numerics.ag_6.eq_1, Numerics.rawk_6.eq_1, Numerics.amat_6.eq_1, Numerics.live_6.eq_1, Numerics.nside_6.eq_1, Numerics.acnt_6.eq_1, Numerics.part_6.eq_1, Numerics.ac_6.eq_1, Numerics.aup_6.eq_1, Numerics.adn_6.eq_1, Numerics.av_6.eq_1, Numerics.an_6.eq_1, Numerics.asc_6.eq_1, Numerics.ait_6.eq_1, Numerics.amiss_6.eq_1, Numerics.ain_6.eq_1, Numerics.akn_6.eq_1, Numerics.akit_6.eq_1, Numerics.abad_6.eq_1, Numerics.arot_6.eq_1, Numerics.aout_6.eq_1, Numerics.brows_6.eq_1, Numerics.bsign_6.eq_1, Numerics.bcnt_6.eq_1, Numerics.bmat_6.eq_1, Numerics.slope_6.eq_1, Numerics.bc_6.eq_1, Numerics.bup_6.eq_1, Numerics.bdn_6.eq_1, Numerics.bv_6.eq_1, Numerics.bg_6.eq_1, Numerics.bn_6.eq_1, Numerics.bsc_6.eq_1, Numerics.bit_6.eq_1, Numerics.bmiss_6.eq_1, Numerics.bin_6.eq_1, Numerics.bkn_6.eq_1, Numerics.bkit_6.eq_1, Numerics.bbad_6.eq_1, Numerics.brot_6.eq_1, Numerics.bout_6.eq_1, Numerics.cbad_6.eq_1, Numerics.crot_6.eq_1, Numerics.left_6.eq_1, h172, h173, h174, h175, h176, h177, h178, h179, h180, h181, h182, h183, h184, h185, h186, h187, h188, h189, h190, h191, h192, h193, h194, h195, h196, h197, h198, h199⟩,
    ⟨Numerics.copyg_7.eq_1, Numerics.proj_7.eq_1, Numerics.X_7.eq_1, Numerics.uterm_7.eq_1, Numerics.usum_7.eq_1, Numerics.tile_7.eq_1, Numerics.P_7.eq_1, Numerics.lT_7.eq_1, Numerics.lP_7.eq_1, Numerics.lc_7.eq_1, Numerics.lk_7.eq_1, Numerics.nq_7.eq_1, Numerics.qa_7.eq_1, Numerics.qb_7.eq_1, Numerics.qk_7.eq_1, Numerics.qm_7.eq_1, Numerics.qv_7.eq_1, Numerics.xm_7.eq_1, Numerics.xhit_7.eq_1, Numerics.error_7.eq_1, Numerics.arows_7.eq_1, Numerics.rawe_7.eq_1, Numerics.rawv_7.eq_1, Numerics.ag_7.eq_1, Numerics.rawk_7.eq_1, Numerics.amat_7.eq_1, Numerics.live_7.eq_1, Numerics.nside_7.eq_1, Numerics.acnt_7.eq_1, Numerics.part_7.eq_1, Numerics.ac_7.eq_1, Numerics.aup_7.eq_1, Numerics.adn_7.eq_1, Numerics.av_7.eq_1, Numerics.an_7.eq_1, Numerics.asc_7.eq_1, Numerics.ait_7.eq_1, Numerics.amiss_7.eq_1, Numerics.ain_7.eq_1, Numerics.akn_7.eq_1, Numerics.akit_7.eq_1, Numerics.abad_7.eq_1, Numerics.arot_7.eq_1, Numerics.aout_7.eq_1, Numerics.brows_7.eq_1, Numerics.bsign_7.eq_1, Numerics.bcnt_7.eq_1, Numerics.bmat_7.eq_1, Numerics.slope_7.eq_1, Numerics.bc_7.eq_1, Numerics.bup_7.eq_1, Numerics.bdn_7.eq_1, Numerics.bv_7.eq_1, Numerics.bg_7.eq_1, Numerics.bn_7.eq_1, Numerics.bsc_7.eq_1, Numerics.bit_7.eq_1, Numerics.bmiss_7.eq_1, Numerics.bin_7.eq_1, Numerics.bkn_7.eq_1, Numerics.bkit_7.eq_1, Numerics.bbad_7.eq_1, Numerics.brot_7.eq_1, Numerics.bout_7.eq_1, Numerics.cbad_7.eq_1, Numerics.crot_7.eq_1, Numerics.left_7.eq_1, h200, h201, h202, h203, h204, h205, h206, h207, h208, h209, h210, h211, h212, h213, h214, h215, h216, h217, h218, h219, h220, h221, h222, h223, h224, h225, h226, h227⟩,
    ⟨Numerics.copyg_8.eq_1, Numerics.proj_8.eq_1, Numerics.X_8.eq_1, Numerics.uterm_8.eq_1, Numerics.usum_8.eq_1, Numerics.tile_8.eq_1, Numerics.P_8.eq_1, Numerics.lT_8.eq_1, Numerics.lP_8.eq_1, Numerics.lc_8.eq_1, Numerics.lk_8.eq_1, Numerics.nq_8.eq_1, Numerics.qa_8.eq_1, Numerics.qb_8.eq_1, Numerics.qk_8.eq_1, Numerics.qm_8.eq_1, Numerics.qv_8.eq_1, Numerics.xm_8.eq_1, Numerics.xhit_8.eq_1, Numerics.error_8.eq_1, Numerics.arows_8.eq_1, Numerics.rawe_8.eq_1, Numerics.rawv_8.eq_1, Numerics.ag_8.eq_1, Numerics.rawk_8.eq_1, Numerics.amat_8.eq_1, Numerics.live_8.eq_1, Numerics.nside_8.eq_1, Numerics.acnt_8.eq_1, Numerics.part_8.eq_1, Numerics.ac_8.eq_1, Numerics.aup_8.eq_1, Numerics.adn_8.eq_1, Numerics.av_8.eq_1, Numerics.an_8.eq_1, Numerics.asc_8.eq_1, Numerics.ait_8.eq_1, Numerics.amiss_8.eq_1, Numerics.ain_8.eq_1, Numerics.akn_8.eq_1, Numerics.akit_8.eq_1, Numerics.abad_8.eq_1, Numerics.arot_8.eq_1, Numerics.aout_8.eq_1, Numerics.brows_8.eq_1, Numerics.bsign_8.eq_1, Numerics.bcnt_8.eq_1, Numerics.bmat_8.eq_1, Numerics.slope_8.eq_1, Numerics.bc_8.eq_1, Numerics.bup_8.eq_1, Numerics.bdn_8.eq_1, Numerics.bv_8.eq_1, Numerics.bg_8.eq_1, Numerics.bn_8.eq_1, Numerics.bsc_8.eq_1, Numerics.bit_8.eq_1, Numerics.bmiss_8.eq_1, Numerics.bin_8.eq_1, Numerics.bkn_8.eq_1, Numerics.bkit_8.eq_1, Numerics.bbad_8.eq_1, Numerics.brot_8.eq_1, Numerics.bout_8.eq_1, Numerics.cbad_8.eq_1, Numerics.crot_8.eq_1, Numerics.left_8.eq_1, h228, h229, h230, h231, h232, h233, h234, h235, h236, h237, h238, h239, h240, h241, h242, h243, h244, h245, h246, h247, h248, h249, h250, h251, h252, h253, h254, h255⟩,
    trivial⟩

theorem main : Facts → Claim (-33.59975) ∧ ¬Claim (-32.17264) := by
  intro h
  --> h : Facts
  obtain ⟨G, H0, H1, H2, H3, H4, H5, H6, H7, H8, -⟩ := unpack h
  --> G : Shared;  H0 : cert0.OK;  H1 : cert1.OK;  H2 : cert2.OK;  H3 : cert3.OK;  H4 : cert4.OK
  --> H5 : cert5.OK;  H6 : cert6.OK;  H7 : cert7.OK;  H8 : cert8.OK
  have e : claimed = -33.59975 := by unfold Numerics.claimed; /-> ⊢ -33.59975 = -33.59975 -/ norm_num
  have u : ceiling = -32.17264 := by unfold Numerics.ceiling; /-> ⊢ -32.17264 = -32.17264 -/ norm_num
  refine ⟨?_, u ▸ upper_bound G⟩
  --> ⊢ Claim (-33.59975)
  refine e ▸ conclusion G fun R f hf => ?_
  --> R : ℝ;  f : SF;  hf : Supp R f
  --> ⊢ 0 ≤ ∑ s ∈ range nperm, ∑ t ∈ range nperm, projsum s t * BB R ((act (PP G s)) f) ((act (PP G t)) f)
  simp only [Numerics.projsum, add_mul, sum_add_distrib]
  linarith [
    show 0 ≤ ∑ s ∈ range nperm, ∑ t ∈ range nperm, proj_0 s t * BB R (act (PP G s) f) (act (PP G t) f) from irrep_nonneg G H0 hf, 
    show 0 ≤ ∑ s ∈ range nperm, ∑ t ∈ range nperm, proj_1 s t * BB R (act (PP G s) f) (act (PP G t) f) from irrep_nonneg G H1 hf, 
    show 0 ≤ ∑ s ∈ range nperm, ∑ t ∈ range nperm, proj_2 s t * BB R (act (PP G s) f) (act (PP G t) f) from irrep_nonneg G H2 hf, 
    show 0 ≤ ∑ s ∈ range nperm, ∑ t ∈ range nperm, proj_3 s t * BB R (act (PP G s) f) (act (PP G t) f) from irrep_nonneg G H3 hf, 
    show 0 ≤ ∑ s ∈ range nperm, ∑ t ∈ range nperm, proj_4 s t * BB R (act (PP G s) f) (act (PP G t) f) from irrep_nonneg G H4 hf, 
    show 0 ≤ ∑ s ∈ range nperm, ∑ t ∈ range nperm, proj_5 s t * BB R (act (PP G s) f) (act (PP G t) f) from irrep_nonneg G H5 hf, 
    show 0 ≤ ∑ s ∈ range nperm, ∑ t ∈ range nperm, proj_6 s t * BB R (act (PP G s) f) (act (PP G t) f) from irrep_nonneg G H6 hf, 
    show 0 ≤ ∑ s ∈ range nperm, ∑ t ∈ range nperm, proj_7 s t * BB R (act (PP G s) f) (act (PP G t) f) from irrep_nonneg G H7 hf, 
    show 0 ≤ ∑ s ∈ range nperm, ∑ t ∈ range nperm, proj_8 s t * BB R (act (PP G s) f) (act (PP G t) f) from irrep_nonneg G H8 hf]
```
